# BeBH₃⁺: inverse square: bounds proved in Lean

## Problem

I want rigorous lower and upper bounds on the electrons' inverse square distance from a nucleus in the ground state of the cluster BeBH₃⁺. That is the mean of Σ 1/rᵢ², where rᵢ is electron i's distance from the hydrogen nucleus at (-0.541, 0.087, 1.955), in bohr⁻². The Hamiltonian is the nonrelativistic Coulomb one, with fixed point nuclei, whose positions the Lean file below gives in bohr. If the lowest level is degenerate, I want the least value over its real wave functions.

## Result

The exact value is between 0 and 53.0522.

## The claim in Lean 4

```lean
import Mathlib

open MeasureTheory

abbrev Space := EuclideanSpace ℝ (Fin 3)

/-- `N` quantum particles: their masses, their potential energy, and a condition on their wave function. -/
structure Particles (N : ℕ) where
  mass : Fin N → ℝ
  potential : (Fin N → Space) → ℝ
  Allowed : ((Fin N → Space) → ℝ) → Prop

def Particles.IsState {N : ℕ} (S : Particles N) (ψ : (Fin N → Space) → ℝ) : Prop :=
  ContDiff ℝ (⊤ : ℕ∞) ψ ∧ HasCompactSupport ψ ∧ S.Allowed ψ ∧ ∫ x, ψ x ^ 2 = 1

noncomputable def kinetic {N : ℕ} (mass : Fin N → ℝ) (ψ : (Fin N → Space) → ℝ)
    (x : Fin N → Space) : ℝ :=
  ∑ i, ∑ k, fderiv ℝ ψ x (Pi.single i (EuclideanSpace.single k 1)) ^ 2 / (2 * mass i)

noncomputable def Particles.energy {N : ℕ} (S : Particles N) (ψ : (Fin N → Space) → ℝ) : ℝ :=
  ∫ x, (kinetic S.mass ψ x + S.potential x * ψ x ^ 2)

noncomputable def Particles.groundEnergy {N : ℕ} (S : Particles N) : ℝ :=
  sInf (S.energy '' {ψ | S.IsState ψ})

/-- The Pauli principle for electrons, of which the first `up` have spin up and the rest spin down. -/
def Pauli {N : ℕ} (up : ℕ) (ψ : (Fin N → Space) → ℝ) : Prop :=
  ∀ i j : Fin N, i ≠ j → (i.val < up ↔ j.val < up) → ∀ x, ψ (x ∘ Equiv.swap i j) = -ψ x

/-- The Coulomb energy of electrons at `x`, among nuclei given as (charge, position). -/
noncomputable def coulomb {N : ℕ} (nuclei : List (ℝ × Space)) (x : Fin N → Space) : ℝ :=
  ∑ i, ((∑ j ∈ Finset.Iio i, 1 / ‖x i - x j‖) - (nuclei.map fun n => n.1 / ‖x i - n.2‖).sum)

/-- The Coulomb repulsion of the nuclei, with each pair counted once. -/
noncomputable def nuclearRepulsion : List (ℝ × Space) → ℝ
  | [] => 0
  | n :: rest => (rest.map fun m => n.1 * m.1 / ‖n.2 - m.2‖).sum + nuclearRepulsion rest

/-- `N` electrons, `up` of them with spin up, among fixed nuclei. -/
noncomputable def molecule (N up : ℕ) (nuclei : List (ℝ × Space)) : Particles N where
  mass _ := 1
  potential x := coulomb nuclei x + nuclearRepulsion nuclei
  Allowed := Pauli up

/-- The same particles, with a further condition on their wave function. -/
def Particles.restrict {N : ℕ} (S : Particles N) (P : ((Fin N → Space) → ℝ) → Prop) : Particles N :=
  { S with Allowed := fun ψ => S.Allowed ψ ∧ P ψ }

/-- The same particles, with `V` added to their potential energy. -/
def Particles.perturb {N : ℕ} (S : Particles N) (V : (Fin N → Space) → ℝ) : Particles N :=
  { S with potential := fun x => S.potential x + V x }

/-- The energy levels, by the min-max principle. They are counted from 0, with multiplicity. -/
noncomputable def Particles.level {N : ℕ} (S : Particles N) (k : ℕ) : ℝ :=
  sInf {E | ∃ ψ : Fin (k + 1) → (Fin N → Space) → ℝ, ∀ c : Fin (k + 1) → ℝ, ∑ a, c a ^ 2 = 1 →
    S.IsState (∑ a, c a • ψ a) ∧ S.energy (∑ a, c a • ψ a) ≤ E}

noncomputable def mean {N : ℕ} (f ψ : (Fin N → Space) → ℝ) : ℝ :=
  ∫ x, f x * ψ x ^ 2

/-- The value of `A` in the ground state, or its least value if there are several: the lower limit of
`A ψ` as the energy of `ψ` tends to the lowest. -/
noncomputable def Particles.groundValue {N : ℕ} (S : Particles N) (A : ((Fin N → Space) → ℝ) → ℝ) : ℝ :=
  sSup {a | ∃ ε > 0, ∀ ψ, S.IsState ψ → S.energy ψ ≤ S.groundEnergy + ε → a ≤ A ψ}

noncomputable def nuclei : List (ℝ × Space) :=
  [(5, !₂[-0.135, -1.175, 0]), (4, !₂[0.226, 2.221, 0]), (1, !₂[-0.541, 0.087, -1.955]),
   (1, !₂[-0.541, 0.087, 1.955]), (1, !₂[0.852, -3.178, 0])]

noncomputable def quantity : ℝ :=
  (molecule 11 6 nuclei).groundValue (mean fun x => ∑ i, 1 / ‖x i - !₂[-0.541, 0.087, 1.955]‖ ^ 2)

def Claim (bound : ℝ) : Prop :=
  bound ≤ quantity
```

## Numerical facts

These assertions were checked in ball arithmetic. The proof assumes them, as the proposition `Facts` about exact real numbers, with their definitions in the namespace `Numerics`. A body of `...` stands for an array in the certificate.

```python
def cf(i: Nat) -> Real: ...
def cp(i: Nat) -> Real: ...
def cc(i: Nat) -> Real: ...
def gg(i: Nat) -> Real: ...
def vv(i: Nat, k: Nat) -> Real: ...
def pf(x: Real) -> Real:
    return sum(cf(k)*x**k for k in range(8))
def pfe(a: Real, b: Real) -> Real:
    return sum(abs(cf(k))*(b**k-a**k) for k in range(8))
def df(x: Real) -> Real:
    return sum(cf(k)*real(k)*x**(k-1) for k in range(8))
def dfe(a: Real, b: Real) -> Real:
    return sum(abs(cf(k)*real(k))*(b**(k-1)-a**(k-1)) for k in range(8))
def pp(x: Real) -> Real:
    return sum(cp(k)*x**k for k in range(7))
def ppe(a: Real, b: Real) -> Real:
    return sum(abs(cp(k))*(b**k-a**k) for k in range(7))
def dp(x: Real) -> Real:
    return sum(cp(k)*real(k)*x**(k-1) for k in range(7))
def dpe(a: Real, b: Real) -> Real:
    return sum(abs(cp(k)*real(k))*(b**(k-1)-a**(k-1)) for k in range(7))
def lo(a: Real, b: Real) -> Real:
    return max(pf(a**2)-pfe(a**2,b**2)-0.000001,0)
def hi(a: Real, b: Real) -> Real:
    return abs(pf(a**2))+pfe(a**2,b**2)
def vr(b: Real) -> Real:
    return 5/(2.362-b)+4/(2.994-b)+1/(3.91-b)+1/(4.052-b)
def ww(a: Real, b: Real) -> Real:
    e = ppe(a,b)
    p = pp(a)
    d = dpe(a,b)-dp(a)
    return (abs(p)+e)**2-p+e+max(a*d,b*d)+2*(b+b**2*vr(b))
def slack(a: Real, b: Real, c: Real, g: Real) -> Real:
    l = lo(a,b)
    h = hi(a,b)
    w = ww(a,b)
    return max(max(h-10,-1 if g <= 0 else g-l**2),1+4.0004*(b**4*(abs(df(a**2))+dfe(a**2,b**2))**2)+max(l**2*w,h**2*w)+max(a**2*(-c),b**2*(-c)))
def ker(a: Nat, b: Nat) -> Real:
    return gg(a)/((real(a)+real(b)+2)/1000) if a < 8000 and b < 8000 else 0
@table(8001)
def ee(a: Nat) -> Real:
    return cc(a)/10+sum(vv(a,k)*vv(a,k) for k in range(4))/20
assert pf(1.500**2) < 0
assert all(slack(real(n)/10000000,(real(n)+1)/10000000,cc(n//10000),gg(n//10000)) <= 0 for n in range(15000000))
assert all(a < 1500 or (gg(a) <= 0 and 1/(real(a)/1000)**2 <= cc(a)) for a in range(8001))
assert all(ee(a)+ee(b)-2*ker(a,b)-2*ker(b,a)+sum(vv(a,k)*vv(b,k) for k in range(4)) <= 53.052/55 for a in range(8001) for b in range(8001))
```

The certificate's arrays, by value or by size: cf: 8; cp: 7; cc: 8001; gg: 8001; vv: 8001 × 4.

## Proof

Comments that start with `-->` or `/->` are Lean's own output: what is new in the first goal and its hypotheses before the next tactic, apart from very long entries. In them, … is a subterm that hasn't changed since that goal or hypothesis was last shown.

```lean
noncomputable section
set_option maxHeartbeats 1000000
open Filter Topology
abbrev I := Fin 11
abbrev X := I → Space
abbrev Sm (f:X→ℝ) := ContDiff ℝ (⊤:ℕ∞) f
structure Te (f:X→ℝ) : Prop where
  s : ContDiff ℝ (⊤:ℕ∞) f
  c : HasCompactSupport f
def ev (i:I) (k:Fin 3) : X := Pi.single i (EuclideanSpace.single k 1)
def D (v:X) (f:X→ℝ) (x:X) := fderiv ℝ f x v
def T (i:I) (f:X→ℝ) (x:X) := ∑ k, D (ev i k) f x^2
variable {f g:X→ℝ}
lemma hD (h:Sm f) (v x:X) : HasDerivAt (fun t:ℝ=>f (x+t•v)) (D v f x) 0 :=
  (h.differentiable (by simp) x).hasFDerivAt.hasLineDerivAt v
lemma Dmul (h:Sm f) (k:Sm g) (v x) : D v (fun x=>f x*g x) x=D v f x*g x+f x*D v g x := by
  simpa using (hD (h.mul k) v x).unique ((hD h v x).mul (hD k v x))
lemma Dc (h:Sm f) (v) : Continuous (D v f) := (h.continuous_fderiv (by simp)).clm_apply continuous_const
lemma Te.mul (h:Te f) (k:Sm g) : Te fun x=>g x*f x := ⟨k.mul h.s,h.c.mul_left⟩
lemma Te.sq (h:Te f) : Te fun x=>f x^2 := by simpa only [pow_two] using h.mul h.s
lemma Te.i (h:Te f) : Integrable f := h.s.continuous.integrable_of_hasCompactSupport h.c
lemma Te.w (h:Te f) (k:LocallyIntegrable g) : Integrable fun x=>g x*f x :=
  k.integrable_smul_right_of_hasCompactSupport h.s.continuous h.c
lemma Te.d (h:Te f) (k:Continuous g) (v) : Integrable fun x=>g x*D v f x :=
  (k.mul (Dc h.s v)).integrable_of_hasCompactSupport (h.c.fderiv_apply ℝ v).mul_left
lemma Te.t (h:Te f) (i) : Integrable (T i f) :=
  integrable_finset_sum _ fun k _=>by simpa only [pow_two] using h.d (Dc h.s _) _
def J (f:X→ℝ) (a:ℝ) := Integrable f ∧ ∫ x,f x=a
lemma jj (h:Integrable f) : J f (∫ x,f x) := ⟨h,rfl⟩
lemma J.add {a b} (h:J f a) (k:J g b) : J (fun x=>f x+g x) (a+b) := ⟨h.1.add k.1,by rw [integral_add h.1 k.1,h.2,k.2]⟩
lemma J.mul {a} (h:J f a) (c:ℝ) : J (fun x=>c*f x) (c*a) := ⟨h.1.const_mul c,by rw [integral_const_mul,h.2]⟩
lemma J.sum {ι} [Fintype ι] {f:ι→X→ℝ} {a:ι→ℝ} (h:∀ i,J (f i) (a i)) : J (fun x=>∑ i,f i x) (∑ i,a i) :=
  ⟨integrable_finset_sum _ fun i _=>(h i).1,by rw [integral_finset_sum _ fun i _=>(h i).1];/-> ⊢ ∑ i, ∫ (a : X), f i a = ∑ i, a i -/ simp only [(h _).2]⟩
lemma J.ae {a b} (h:J f a) (k:J g b) (l:∀ᵐ x,f x≤ g x) : a≤ b := h.2 ▸ k.2 ▸ integral_mono_ae h.1 k.1 l
lemma J.le {a b} (h:J f a) (k:J g b) (l:∀ x,f x≤ g x) : a≤ b := h.ae k (.of_forall l)
lemma cov (A:X→ₗ[ℝ]X) (h:Function.Injective A) {a} (k:J f a) : ∃ c>0,J (fun x=>f (A x)) (c*a) := by
  let e := LinearEquiv.ofInjectiveEndo A h
  have d : A.det≠0 := e.isUnit_det'.ne_zero
  have m : MeasurableEmbedding A := e.toContinuousLinearEquiv.toHomeomorph.measurableEmbedding
  have q := Measure.map_linearMap_addHaar_eq_smul_addHaar (volume:Measure X) d
  --> q : Measure.map (⇑A) volume = ENNReal.ofReal |(LinearMap.det A)⁻¹| • volume
  refine ⟨|A.det⁻¹|,by positivity,m.integrable_map_iff.1 ?_,?_⟩
  --> ⊢ Integrable f (Measure.map (⇑A) volume)
  · rw [q];/-> ⊢ Integrable f (ENNReal.ofReal |(LinearMap.det A)⁻¹| • volume) -/ exact k.1.smul_measure (by simp)
  --> ⊢ ∫ (x : X), (fun x => f (A x)) x = |(LinearMap.det A)⁻¹| * a
  · rw [←m.integral_map,q,integral_smul_measure,k.2,ENNReal.toReal_ofReal (abs_nonneg _)];/-> ⊢ |(LinearMap.det A)⁻¹| • a = |(LinearMap.det A)⁻¹| * a -/ rfl
lemma loc (A:X→ₗ[ℝ]X) (h:Function.Injective A) (i:I) (c:Space) (n:ℕ) (hn:n< 3) : LocallyIntegrable fun x=>1/‖A x i-c‖^n := by
  intro z
  --> z : X  ⊢ IntegrableAtFilter (fun x => 1 / ‖A x i - c‖ ^ n) (𝓝 z) volume
  let R := ‖A z-fun _=>c‖+1
  have a (m:ℕ) (hm:m< 3) : IntegrableOn (fun y:Space=>1/‖y‖^m) (Metric.ball 0 R) := by
    refine integrableOn_ball_of_norm_le_rpow (C:=1) (α:=m) (by simp) ?_ ?_ ?_
    --> ⊢ ↑m < ↑(Module.finrank ℝ Space)
    · simpa using hm
    --> ⊢ ∀ᵐ (x : Space) ∂volume.restrict (Metric.ball 0 R), ‖1 / ‖x‖ ^ m‖ ≤ 1 * ‖x‖ ^ (-↑m)
    · exact .of_forall (by simp)
    --> ⊢ AEStronglyMeasurable (fun y => 1 / ‖y‖ ^ m) volume
    · exact Measurable.aestronglyMeasurable (by fun_prop)
  have b : Integrable (fun x:X=>∏ j,(Metric.ball 0 R).indicator (fun y:Space=>1/‖y‖^(if j=i then n else 0)) (x j)) :=
    Integrable.fintype_prod fun j=>(a _ (by split_ifs <;> omega)).integrable_indicator measurableSet_ball
  obtain ⟨_,_,k,_⟩ := cov A h (jj (b.comp_sub_right fun _=>c))
  --> left✝ : w✝ > 0
  --> k : Integrable (fun x => ∏ j, (Metric.ball 0 R).indicator (fun y => 1 / ‖y‖ ^ if j = i then n else 0) ((A x - fun x => c) j)) volume
  --> right✝ : ∫ (x : X), (fun x => ∏ j, (Metric.ball 0 R).indicator (fun y => 1 / ‖y‖ ^ if j = i then n else 0) ((A x - fun x => c) j)) x = w✝ * ∫ (x : X), ∏ j, (Metric.ball 0 R).indicator (fun y => 1 / ‖y‖ ^ if j = i then n else 0) ((x - fun x => c) j)
  have o : IsOpen {x:X|‖A x-fun _=>c‖< R} := isOpen_lt (A.continuous_of_finiteDimensional.sub continuous_const).norm continuous_const
  --> o : IsOpen {x | ‖A x - fun x => c‖ < R}
  refine ⟨_,o.mem_nhds (by simp [R]),k.integrableOn.congr_fun (fun x hx=>?_) o.measurableSet⟩
  --> x : X;  hx : x ∈ {x | ‖A x - fun x => c‖ < R}
  --> ⊢ (fun x => ∏ j, (Metric.ball 0 R).indicator (fun y => 1 / ‖y‖ ^ if j = i then n else 0) ((A x - fun x => c) j)) x = 1 / ‖A x i - c‖ ^ n
  have u (j) : ‖A x j-c‖< R := (norm_le_pi_norm (A x-fun _=>c) j).trans_lt hx
  simp [Set.indicator,u]
lemma l2 (i:I) (c:Space) : LocallyIntegrable fun x:X=>1/‖x i-c‖^2 := loc .id (fun _ _ h=>h) i c 2 (by simp)
lemma l1 (i:I) (c:Space) (z:ℝ) : LocallyIntegrable fun x:X=>z/‖x i-c‖ := by
  simpa [Pi.smul_def,div_eq_mul_inv] using (loc .id (fun _ _ h=>h) i c 1 (by simp)).smul z
lemma lee (i j:I) : LocallyIntegrable fun x:X=>1/‖x i-x j‖ := by
  by_cases h:j=i
  --> h : j = i
  · simp [h,locallyIntegrable_const]
  --> h : ¬j = i
  let A:X→ₗ[ℝ]X := .id-(LinearMap.single ℝ (fun _:I=>Space) i).comp (.proj j)
  have : Function.Injective A := by
    rw [injective_iff_map_eq_zero];intro x e
    --> x : X;  e : A x = 0  ⊢ x = 0
    have : x j=0 := by simpa [A,h] using congrFun e j
    simpa [A,this] using e
  simpa [A] using loc A this i 0 1 (by simp)
lemma ane (i:I) (c:Space) : ∀ᵐ x:X,x i≠c := Measure.ae_eval_ne (fun _:I=>(volume:Measure Space)) i c
lemma aee (i j:I) : ∀ᵐ x:X,i≠j→x i≠x j := by
  by_cases h:i=j
  --> h : i = j
  · simp [h]
  --> h : ¬i = j
  let A:X→ₗ[ℝ]Space := LinearMap.proj (R:=ℝ) (φ:=fun _:I=>Space) i-LinearMap.proj j
  have := Measure.addHaar_submodule (volume:Measure X) A.ker (by
    --> ⊢ A.ker ≠ ⊤
    intro e
    --> e : A.ker = ⊤  ⊢ False
    have : ev j 0∈A.ker := by rw [e];/-> ⊢ ev j 0 ∈ ⊤ -/ trivial
    simp [A,ev,h] at this)
  --> this : volume ↑A.ker = 0
  filter_upwards [measure_eq_zero_iff_ae_notMem.1 this] with x hx _
  --> x : X;  hx : x ∉ ↑A.ker;  a✝ : i ≠ j
  simpa [A,sub_eq_zero] using hx
lemma ss (i:I) (c:Space) : Sm fun x=>‖x i-c‖^2 := ContDiff.norm_sq ℝ (by fun_prop)
lemma ns (y:Space) : ∑ k,y k^2=‖y‖^2 := by simp [EuclideanSpace.norm_sq_eq]
lemma Drad {w:ℝ→ℝ} {d:ℝ} (i j k c) (x:X) (s:Sm fun x=>w (‖x i-c‖^2)) (h:HasDerivAt w d (‖x i-c‖^2)) :
    D (ev j k) (fun x=>w (‖x i-c‖^2)) x=if i=j then 2*d*(x i-c) k else 0 := by
  have a := h.comp_hasFDerivAt x ((hasFDerivAt_apply (𝕜:=ℝ) i x).sub_const c).norm_sq
  --> a : HasFDerivAt (w ∘ fun x => ‖x i - c‖ ^ 2) (d • 2 • (innerSL ℝ) (x i - c) ∘SL ContinuousLinearMap.proj i) x
  unfold D;erw [a.fderiv]
  --> ⊢ (d • 2 • (innerSL ℝ) (x i - c) ∘SL ContinuousLinearMap.proj i) (ev j k) = …
  by_cases e:i=j <;> simp [ev,e,EuclideanSpace.inner_single_right]
  --> e : i = j  ⊢ d * (2 * ((x j).ofLp k - c.ofLp k)) = 2 * d * ((x j).ofLp k - c.ofLp k)
  ring
lemma vf (h:Te f) (s:Sm g) (v) : J (fun x=>D v g x*f x^2+2*g x*f x*D v f x) 0 := by
  have t := (h.mul h.s).mul s
  --> t : Te fun x => g x * (f x * f x)
  have a := t.d (continuous_const (y:=1)) v
  --> a : Integrable (fun x => 1 * D v (fun x => g x * (f x * f x)) x) volume
  have b := integral_mul_fderiv_eq_neg_fderiv_mul_of_integrable (μ:=volume) (f:=fun _:X=>(1:ℝ)) (g:=fun x=>g x*(f x*f x)) (v:=v) (by simp) a (by simpa using t.i) (by intros;fun_prop) (fun x _=>t.s.differentiable (by simp) x)
  --> b : ∫ (x : X), 1 * (fderiv ℝ (fun x => g x * (f x * f x)) x) v = -∫ (x : X), (fderiv ℝ (fun x => 1) x) v * (g x * (f x * f x))
  have c : J (D v fun x=>g x*(f x*f x)) 0 := ⟨by simpa using a,by simpa [D] using b⟩
  convert c using 1;ext x;rw [Dmul s (h.s.mul h.s),Dmul h.s h.s];/-> x : X  ⊢ D v g x * f x ^ 2 + 2 * g x * f x * D v f x = D v g x * (f x * f x) + g x * (D v f x * f x + f x * D v f x) -/ ring
lemma hard0 (h:Te f) (i:I) (c:Space) (w d:ℝ→ℝ) (s:Sm fun x=>w (‖x i-c‖^2)) (hd:∀ t≥0,HasDerivAt w (d t) t) :
    ∫ x,(3*w (‖x i-c‖^2)+‖x i-c‖^2*(2*d (‖x i-c‖^2)-w (‖x i-c‖^2)^2))*f x^2 ≤ ∫ x,T i f x := by
  have q (k) : Sm fun x=>(x i-c) k := by unfold Sm;/-> ⊢ ContDiff ℝ ↑⊤ fun x => (x i - c).ofLp k -/ fun_prop
  have e (k x) : D (ev i k) (fun x=>(x i-c) k) x=1 := (hD (q k) _ x).unique (by simp [ev];/-> k : Fin 3;  x : X  ⊢ HasDerivAt (HAdd.hAdd ((x i).ofLp k)) 1 0 -/ exact (hasDerivAt_id' (0:ℝ)).const_add (x i k))
  have a := (jj (h.t i)).add (J.sum fun k=>vf h (s.mul (q k)) (ev i k))
  --> a : J (fun x => T i f x + ∑ i_1, (D (ev i i_1) (fun x => w (‖x i - c‖ ^ 2) * (x i - c).ofLp i_1) x * f x ^ 2 + 2 * (w (‖x i - c‖ ^ 2) * (x i - c).ofLp i_1) * f x * D (ev i i_1) f x)) ((∫ (x : X), T i f x) + ∑ i, 0)
  simp only [Finset.sum_const_zero,add_zero] at a
  --> a : J (fun x => T i f x + ∑ x_1, (D (ev i x_1) (fun x => w (‖x i - c‖ ^ 2) * (x i - c).ofLp x_1) x * f x ^ 2 + 2 * (w (‖x i - c‖ ^ 2) * (x i - c).ofLp x_1) * f x * D (ev i x_1) f x)) (∫ (x : X), T i f x)
  by_contra n
  --> n : ¬∫ (x : X), (3 * w (‖x i - c‖ ^ 2) + ‖x i - c‖ ^ 2 * (2 * d (‖x i - c‖ ^ 2) - w (‖x i - c‖ ^ 2) ^ 2)) * f x ^ 2 ≤ ∫ (x : X), T i f x
  --> ⊢ False
  have z : 0≤∫ x,T i f x := integral_nonneg fun x=>by unfold T;/-> x : X  ⊢ 0 x ≤ ∑ k, D (ev i k) f x ^ 2 -/ positivity
  refine n ((jj (Integrable.of_integral_ne_zero (z.trans_lt (not_le.1 n)).ne')).le a fun x=>?_)
  --> x : X
  --> ⊢ (3 * w (‖x i - c‖ ^ 2) + ‖x i - c‖ ^ 2 * (2 * d (‖x i - c‖ ^ 2) - w (‖x i - c‖ ^ 2) ^ 2)) * f x ^ 2 ≤ T i f x + ∑ x_1, (D (ev i x_1) (fun x => w (‖x i - c‖ ^ 2) * (x i - c).ofLp x_1) x * f x ^ 2 + 2 * (w (‖x i - c‖ ^ 2) * (x i - c).ofLp x_1) * f x * D (ev i x_1) f x)
  simp only [Dmul s (q _),e,Drad i i _ c x s (hd _ (sq_nonneg _)),if_true,T]
  --> ⊢ … ≤ ∑ k, D (ev i k) f x ^ 2 + ∑ x_1, ((2 * d (‖x i - c‖ ^ 2) * (x i - c).ofLp x_1 * (x i - c).ofLp x_1 + w (‖x i - c‖ ^ 2) * 1) * f x ^ 2 + …)
  generalize w _=W
  --> W : ℝ
  --> ⊢ (3 * W + ‖x i - c‖ ^ 2 * (2 * d (‖x i - c‖ ^ 2) - W ^ 2)) * f x ^ 2 ≤ ∑ k, D (ev i k) f x ^ 2 + ∑ x_1, ((… + W * 1) * f x ^ 2 + 2 * (W * (x i - c).ofLp x_1) * f x * D (ev i x_1) f x)
  generalize d _=d'
  --> d' : ℝ
  --> ⊢ (3 * W + ‖x i - c‖ ^ 2 * (2 * d' - W ^ 2)) * f x ^ 2 ≤ ∑ k, D (ev i k) f x ^ 2 + ∑ x_1, ((2 * d' * (x i - c).ofLp x_1 * (x i - c).ofLp x_1 + W * 1) * f x ^ 2 + …)
  rw [←ns]
  --> ⊢ (3 * W + (∑ k, (x i - c).ofLp k ^ 2) * (2 * d' - W ^ 2)) * f x ^ 2 ≤ …
  have : 0≤∑ k,(D (ev i k) f x+W*(x i-c) k*f x)^2 := by positivity
  simp only [Fin.sum_univ_three] at this ⊢
  --> this : 0 ≤ (D (ev i 0) f x + W * (x i - c).ofLp 0 * f x) ^ 2 + (D (ev i 1) f x + W * (x i - c).ofLp 1 * f x) ^ 2 + (D (ev i 2) f x + W * (x i - c).ofLp 2 * f x) ^ 2
  --> ⊢ (long)
  linarith
lemma hardy (h:Te f) (i:I) (c:Space) (p d:ℝ→ℝ) (s:ContDiff ℝ (⊤:ℕ∞) p) (dc:Continuous d) (hd:∀ t,HasDerivAt p (d t) t) :
    ∃ a≤∫ x,T i f x,J (fun x=>(p ‖x i-c‖+‖x i-c‖*d ‖x i-c‖-p ‖x i-c‖^2)/‖x i-c‖^2*f x^2) a := by
  have pc := s.continuous
  --> pc : Continuous p
  have fc := h.s.continuous
  --> fc : Continuous f
  let r (e:ℝ) (x:X) := √(‖x i-c‖^2+e)
  let G (e u:ℝ) (x:X) := 3*p (r e x)*u+u^2*(r e x*d (r e x)-2*p (r e x)-p (r e x)^2)
  let F (e:ℝ) (x:X) := G e (‖x i-c‖^2/(‖x i-c‖^2+e)) x*(1/‖x i-c‖^2*f x^2)
  have ic := isCompact_Icc (a:=(0:ℝ)) (b:=1)
  --> ic : IsCompact (Set.Icc 0 1)
  obtain ⟨C,hC⟩ := (ic.prod (ic.prod h.c)).exists_bound_of_continuousOn (f:=fun z=>G z.1 z.2.1 z.2.2) (Continuous.continuousOn (by dsimp [G,r];/-> ⊢ Continuous fun z => 3 * p √(‖z.2.2 i - c‖ ^ 2 + z.1) * z.2.1 + z.2.1 ^ 2 * (√(‖z.2.2 i - c‖ ^ 2 + z.1) * d √(‖z.2.2 i - c‖ ^ 2 + z.1) - 2 * p √(‖z.2.2 i - c‖ ^ 2 + z.1) - p √(‖z.2.2 i - c‖ ^ 2 + z.1) ^ 2) -/ fun_prop))
  --> C : ℝ;  hC : ∀ x ∈ Set.Icc 0 1 ×ˢ Set.Icc 0 1 ×ˢ tsupport f, ‖G x.1 x.2.1 x.2.2‖ ≤ C
  have m (e) : AEStronglyMeasurable (F e) := Measurable.aestronglyMeasurable (by dsimp [F,G,r];/-> e : ℝ  ⊢ Measurable fun x => (3 * p √(‖x i - c‖ ^ 2 + e) * (‖x i - c‖ ^ 2 / (‖x i - c‖ ^ 2 + e)) + (‖x i - c‖ ^ 2 / (‖x i - c‖ ^ 2 + e)) ^ 2 * (√(‖x i - c‖ ^ 2 + e) * d √(‖x i - c‖ ^ 2 + e) - 2 * p √(‖x i - c‖ ^ 2 + e) - p √(‖x i - c‖ ^ 2 + e) ^ 2)) * (1 / ‖x i - c‖ ^ 2 * f x ^ 2) -/ fun_prop)
  have b (e) (he:e∈Set.Icc (0:ℝ) 1) (x) : ‖F e x‖≤ C*(1/‖x i-c‖^2*f x^2) := by
    by_cases z:f x=0
    --> z : f x = 0
    · simp [F,z]
    --> z : ¬f x = 0
    have := he.1
    --> this : 0 ≤ e
    exact norm_mul_le_of_le (hC (e,_,x) ⟨he,⟨by positivity,div_le_one_of_le₀ (by linarith) (by positivity)⟩,subset_tsupport _ z⟩) (Real.norm_of_nonneg (by positivity)).le
  have bi := (h.sq.w (l2 i c)).const_mul C
  --> bi : Integrable (fun x => C * (1 / ‖x i - c‖ ^ 2 * f x ^ 2)) volume
  have nz : ∀ᵐ x:X,‖x i-c‖≠0 := by simpa [sub_eq_zero] using ane i c
  have L := tendsto_integral_filter_of_dominated_convergence (l:=𝓝[>] (0:ℝ)) (F:=F) (f:=F 0) _ (.of_forall m)
    (by filter_upwards [Icc_mem_nhdsGT (zero_lt_one' ℝ)] with e he using .of_forall (b e he)) bi (by
      --> ⊢ ∀ᵐ (a : X), Tendsto (fun n => F n a) (𝓝[>] 0) (𝓝 (F 0 a))
      filter_upwards [nz] with x hx
      --> x : X;  hx : ‖x i - c‖ ≠ 0  ⊢ Tendsto (fun n => F n x) (𝓝[>] 0) (𝓝 (F 0 x))
      have : ‖x i-c‖^2+0≠0 := by positivity
      have : ContinuousAt (fun e=>F e x) 0 := by dsimp [F,G,r];/-> ⊢ ContinuousAt (fun e => (3 * p √(‖x i - c‖ ^ 2 + e) * (‖x i - c‖ ^ 2 / (‖x i - c‖ ^ 2 + e)) + (‖x i - c‖ ^ 2 / (‖x i - c‖ ^ 2 + e)) ^ 2 * (√(‖x i - c‖ ^ 2 + e) * d √(‖x i - c‖ ^ 2 + e) - 2 * p √(‖x i - c‖ ^ 2 + e) - p √(‖x i - c‖ ^ 2 + e) ^ 2)) * (1 / ‖x i - c‖ ^ 2 * f x ^ 2)) 0 -/ fun_prop (disch:=assumption)
      exact this.tendsto.mono_left nhdsWithin_le_nhds)
  --> L : Tendsto (fun n => ∫ (a : X), F n a ∂volume) (𝓝[>] 0) (𝓝 (∫ (a : X), F 0 a ∂volume))
  refine ⟨∫ x,F 0 x,le_of_tendsto L ?_,?_⟩
  --> ⊢ ∀ᶠ (c : ℝ) in 𝓝[>] 0, ∫ (a : X), F c a ∂volume ≤ ∫ (x : X), T i f x
  · filter_upwards [self_mem_nhdsWithin] with e (he:0< e)
    --> e : ℝ;  he : 0 < e  ⊢ ∫ (a : X), F e a ∂volume ≤ ∫ (x : X), T i f x
    have S : Sm fun x=>‖x i-c‖^2+e := (ss i c).add contDiff_const
    refine le_trans (le_of_eq (integral_congr_ae ?_)) (hard0 h i c (fun t=>p √(t+e)/(t+e)) (fun t=>(d √(t+e)*(1/(2*√(t+e)))*(t+e)-p √(t+e)*1)/(t+e)^2)
      ((s.comp (S.sqrt fun x=>by positivity)).div S fun x=>by positivity) fun t ht=>?_)
    --> ⊢ F e =ᵐ[volume] fun a => (3 * (p √(‖a i - c‖ ^ 2 + e) / (‖a i - c‖ ^ 2 + e)) + ‖a i - c‖ ^ 2 * (2 * ((d √(‖a i - c‖ ^ 2 + e) * (1 / (2 * √(‖a i - c‖ ^ 2 + e))) * (‖a i - c‖ ^ 2 + e) - p √(‖a i - c‖ ^ 2 + e) * 1) / (‖a i - c‖ ^ 2 + e) ^ 2) - (p √(‖a i - c‖ ^ 2 + e) / (‖a i - c‖ ^ 2 + e)) ^ 2)) * f a ^ 2
    · filter_upwards [nz] with x hx
      --> x : X;  hx : ‖x i - c‖ ≠ 0
      --> ⊢ F e x = (3 * (p √(‖x i - c‖ ^ 2 + e) / (‖x i - c‖ ^ 2 + e)) + ‖x i - c‖ ^ 2 * (2 * ((d √(‖x i - c‖ ^ 2 + e) * (1 / (2 * √(‖x i - c‖ ^ 2 + e))) * (‖x i - c‖ ^ 2 + e) - p √(‖x i - c‖ ^ 2 + e) * 1) / (‖x i - c‖ ^ 2 + e) ^ 2) - (p √(‖x i - c‖ ^ 2 + e) / (‖x i - c‖ ^ 2 + e)) ^ 2)) * f x ^ 2
      dsimp [F,G,r]
      --> ⊢ (3 * p √(‖x i - c‖ ^ 2 + e) * (‖x i - c‖ ^ 2 / (‖x i - c‖ ^ 2 + e)) + (‖x i - c‖ ^ 2 / (‖x i - c‖ ^ 2 + e)) ^ 2 * (√(‖x i - c‖ ^ 2 + e) * d √(‖x i - c‖ ^ 2 + e) - 2 * p √(‖x i - c‖ ^ 2 + e) - p √(‖x i - c‖ ^ 2 + e) ^ 2)) * (1 / ‖x i - c‖ ^ 2 * f x ^ 2) = …
      have a : 0<√(‖x i-c‖^2+e) := by positivity
      have b := Real.sq_sqrt (show 0≤‖x i-c‖^2+e by positivity)
      --> b : √(‖x i - c‖ ^ 2 + e) ^ 2 = ‖x i - c‖ ^ 2 + e
      generalize √(‖x i-c‖^2+e)=y at a b ⊢
      --> y : ℝ;  a : 0 < y;  b : y ^ 2 = ‖x i - c‖ ^ 2 + e
      --> ⊢ (3 * p y * … + … * (y * d y - 2 * p y - p y ^ 2)) * (1 / ‖x i - c‖ ^ 2 * f x ^ 2) = (3 * (p y / (‖x i - c‖ ^ 2 + e)) + ‖x i - c‖ ^ 2 * (2 * ((d y * (1 / (2 * y)) * (‖x i - c‖ ^ 2 + e) - p y * 1) / (‖x i - c‖ ^ 2 + e) ^ 2) - (p y / (‖x i - c‖ ^ 2 + e)) ^ 2)) * f x ^ 2
      rw [←b];/-> ⊢ (3 * p y * (‖x i - c‖ ^ 2 / y ^ 2) + (‖x i - c‖ ^ 2 / y ^ 2) ^ 2 * (y * d y - 2 * p y - p y ^ 2)) * (1 / ‖x i - c‖ ^ 2 * f x ^ 2) = (3 * (p y / y ^ 2) + ‖x i - c‖ ^ 2 * (2 * ((d y * (1 / (2 * y)) * y ^ 2 - p y * 1) / (y ^ 2) ^ 2) - (p y / y ^ 2) ^ 2)) * f x ^ 2 -/ field_simp
    --> t : ℝ;  ht : t ≥ 0
    --> ⊢ HasDerivAt (fun t => p √(t + e) / (t + e)) ((d √(t + e) * (1 / (2 * √(t + e))) * (t + e) - p √(t + e) * 1) / (t + e) ^ 2) t
    · have a := (hasDerivAt_id' t).add_const e
      --> a : HasDerivAt (fun x => x + e) 1 t
      exact ((hd _).comp t (a.sqrt (by positivity))).div a (by positivity)
  --> ⊢ J … (∫ (x : X), F 0 x)
  · have k (g) (e:F 0=ᵐ[volume] g) : J g (∫ x,F 0 x) := ⟨(bi.mono' (m 0) (.of_forall (b 0 (by simp)))).congr e,integral_congr_ae e.symm⟩
    apply k
    --> ⊢ F 0 =ᵐ[volume] fun x => (p ‖x i - c‖ + ‖x i - c‖ * d ‖x i - c‖ - p ‖x i - c‖ ^ 2) / ‖x i - c‖ ^ 2 * f x ^ 2
    filter_upwards [nz] with x hx
    --> x : X;  hx : ‖x i - c‖ ≠ 0
    --> ⊢ F 0 x = (p ‖x i - c‖ + ‖x i - c‖ * d ‖x i - c‖ - p ‖x i - c‖ ^ 2) / ‖x i - c‖ ^ 2 * f x ^ 2
    simp only [F,G,r,add_zero,Real.sqrt_sq (norm_nonneg _)];field_simp;/-> ⊢ (3 * p ‖x i - c‖ + (‖x i - c‖ * d ‖x i - c‖ - p ‖x i - c‖ * 2 - p ‖x i - c‖ ^ 2)) * f x ^ 2 = f x ^ 2 * … -/ ring
abbrev Mo := molecule 11 6 nuclei
def Vn (y:Space) := (nuclei.map fun n=>n.1/‖y-n.2‖).sum
def Vi (i:I) (x:X) := (∑ j,1/‖x i-x j‖)-Vn (x i)
lemma ln (i:I) : LocallyIntegrable fun x:X=>Vn (x i) := by
  unfold Vn
  --> ⊢ LocallyIntegrable (fun x => (List.map (fun n => n.1 / ‖x i - n.2‖) nuclei).sum) volume
  induction nuclei with
  --> ⊢ LocallyIntegrable (fun x => (List.map (fun n => n.1 / ‖x i - n.2‖) []).sum) volume
  | nil => exact locallyIntegrable_const (0:ℝ)
  --> a : ℝ × Space;  l : List (ℝ × Space)
  --> h : LocallyIntegrable (fun x => (List.map (fun n => n.1 / ‖x i - n.2‖) l).sum) volume
  --> ⊢ LocallyIntegrable (fun x => (List.map (fun n => n.1 / ‖x i - n.2‖) (a :: l)).sum) volume
  | cons a l h => exact (l1 i a.2 a.1).add h
lemma li (i) : LocallyIntegrable (Vi i) := (locallyIntegrable_finset_sum _ fun j _=>lee i j).sub (ln i)
lemma lpot : LocallyIntegrable Mo.potential := (locallyIntegrable_finset_sum Finset.univ fun i _=>(locallyIntegrable_finset_sum (Finset.Iio i) fun j _=>lee i j).sub (ln i)).add (locallyIntegrable_const _)
lemma pot (x:X) : Mo.potential x=(∑ i,∑ j,1/‖x i-x j‖)/2-∑ i,Vn (x i)+nuclearRepulsion nuclei := by
  have a (i j:I) : 1/‖x i-x j‖=(if j< i then 1/‖x i-x j‖ else 0)+(if i< j then 1/‖x j-x i‖ else 0) := by
    rcases lt_trichotomy i j with h|h|h
    --> h : i < j
    · simp [h,h.not_gt,norm_sub_rev]
    --> h : i = j
    · simp [h]
    --> h : j < i
    · simp [h,h.not_gt]
  rw [Fintype.sum_congr _ _ fun i=>Fintype.sum_congr _ _ (a i)]
  --> ⊢ Mo.potential x = (∑ a, ∑ a_1, ((if a_1 < a then 1 / ‖x a - x a_1‖ else 0) + if a < a_1 then 1 / ‖x a_1 - x a‖ else 0)) / 2 - ∑ i, Vn (x i) + nuclearRepulsion nuclei
  simp only [Finset.sum_add_distrib]
  --> ⊢ Mo.potential x = ((∑ x_1, ∑ x_2, if x_2 < x_1 then 1 / ‖x x_1 - x x_2‖ else 0) + ∑ x_1, ∑ x_2, if x_1 < x_2 then 1 / ‖x x_2 - x x_1‖ else 0) / 2 - ∑ i, Vn (x i) + nuclearRepulsion nuclei
  rw [Finset.sum_comm (f:=fun i j:I=>if i< j then 1/‖x j-x i‖ else 0)]
  --> ⊢ Mo.potential x = (… + ∑ y, ∑ x_1, if x_1 < y then 1 / ‖x y - x x_1‖ else 0) / 2 - ∑ i, Vn (x i) + nuclearRepulsion nuclei
  simp only [←Finset.sum_filter,Finset.filter_gt_eq_Iio,Mo,molecule,coulomb,Vn,Finset.sum_sub_distrib];/-> ⊢ ∑ x_1, ∑ j < x_1, 1 / ‖x x_1 - x j‖ - ∑ x_1, (List.map (fun n => n.1 / ‖x x_1 - n.2‖) nuclei).sum + nuclearRepulsion nuclei = (∑ x_1, ∑ x_2 < x_1, 1 / ‖x x_1 - x x_2‖ + ∑ x_1, ∑ x_2 < x_1, 1 / ‖x x_1 - x x_2‖) / 2 - ∑ i, (List.map (fun n => n.1 / ‖x i - n.2‖) nuclei).sum + nuclearRepulsion nuclei -/ ring
lemma indep (i) (x y:X) (h:∀ j,j≠i→y j=x j) : Mo.potential x=Mo.potential y-Vi i y+Vi i x := by
  have e (j) := h _ (Fin.succAbove_ne i j)
  --> e : ∀ (j : Fin 10), y (Fin.succAbove i j) = x (Fin.succAbove i j)
  simp only [pot,Vi,Fin.sum_univ_succAbove _ i,Finset.sum_add_distrib,e,sub_self,norm_zero,div_zero,norm_sub_rev (x (i.succAbove _)) (x i),norm_sub_rev (x (i.succAbove _)) (y i)];ring
def bb (f g:X→ℝ) (x:X) := (∑ i,∑ k,D (ev i k) f x*D (ev i k) g x)+2*((Mo.potential x-Mo.groundEnergy)*(f x*g x))
def B (f g:X→ℝ) := ∫ x,bb f g x
lemma jb (h:Te f) (k:Te g) : J (bb f g) (B f g) := jj ((J.sum fun i=>J.sum fun l=>jj (k.d (Dc h.s (ev i l)) (ev i l))).1.add (((k.mul h.s).w (lpot.sub (locallyIntegrable_const _))).const_mul 2))
lemma bs (f x) : bb f f x=∑ i,T i f x+2*(Mo.potential x-Mo.groundEnergy)*f x^2 := by simp only [bb,T,pow_two];/-> ⊢ ∑ i, ∑ k, D (ev i k) f x * D (ev i k) f x + 2 * ((Mo.potential x - Mo.groundEnergy) * (f x * f x)) = ∑ i, ∑ x_1, D (ev i x_1) f x * D (ev i x_1) f x + … * (f x * f x) -/ ring
lemma je (h:Te f) : J (fun x=>1/2*∑ i,T i f x+Mo.potential x*f x^2) (Mo.energy f) := by
  refine ⟨((J.sum fun i=>jj (h.t i)).mul _).1.add (h.sq.w lpot),?_⟩
  --> ⊢ ∫ (x : X), (fun x => 1 / 2 * ∑ i, T i f x + Mo.potential x * f x ^ 2) x = Mo.energy f
  unfold Particles.energy;congr 1;ext x
  --> x : X
  --> ⊢ (fun x => 1 / 2 * ∑ i, T i f x + Mo.potential x * f x ^ 2) x = kinetic Mo.mass f x + Mo.potential x * f x ^ 2
  simp only [kinetic,T,D,ev,Mo,molecule,←Finset.sum_div];/-> ⊢ 1 / 2 * ∑ i, ∑ k, (fderiv ℝ f x) (Pi.single i (EuclideanSpace.single k 1)) ^ 2 + (coulomb nuclei x + nuclearRepulsion nuclei) * f x ^ 2 = (∑ i, ∑ i_1, (fderiv ℝ f x) (Pi.single i (EuclideanSpace.single i_1 1)) ^ 2) / (2 * 1) + (coulomb nuclei x + nuclearRepulsion nuclei) * f x ^ 2 -/ ring
lemma be (h:Te f) : B f f=2*Mo.energy f+(-2*Mo.groundEnergy)*∫ x,f x^2 := by
  rw [←(((je h).mul 2).add ((jj h.sq.i).mul _)).2,B];congr 1;ext x;rw [bs];/-> x : X  ⊢ ∑ i, T i f x + 2 * (Mo.potential x - Mo.groundEnergy) * f x ^ 2 = (fun x => 2 * (1 / 2 * ∑ i, T i f x + Mo.potential x * f x ^ 2) + -2 * Mo.groundEnergy * f x ^ 2) x -/ ring
lemma bdd : BddBelow (Mo.energy '' {f|Mo.IsState f}) := …  -- left out, as it's proved elsewhere
lemma Dcm (h:Sm f) (c:ℝ) (v x) : D v (fun x=>c*f x) x=c*D v f x := by rw [Dmul contDiff_const h];/-> ⊢ D v (fun x => c) x * f x + c * D v f x = c * D v f x -/ simp [D]
lemma Bcm (h:Sm f) (k:Sm g) (a b:ℝ) : B (fun x=>a*f x) (fun x=>b*g x)=a*b*B f g := by
  rw [B,B,←integral_const_mul];congr 1;ext x
  --> x : X  ⊢ bb (fun x => a * f x) (fun x => b * g x) x = a * b * bb f g x
  simp only [bb,Dcm h,Dcm k,mul_mul_mul_comm a _ b,←Finset.mul_sum];/-> ⊢ a * b * ∑ i, ∑ i_1, D (ev i i_1) f x * D (ev i i_1) g x + 2 * ((Mo.potential x - Mo.groundEnergy) * (a * b * (f x * g x))) = a * b * (∑ i, ∑ k, D (ev i k) f x * D (ev i k) g x + 2 * ((Mo.potential x - Mo.groundEnergy) * (f x * g x))) -/ ring
lemma Bz (h:∀ x,x∉tsupport f ∨ x∉tsupport g) : B f g=0 := by
  have this (x) : bb f g x=0 := by
    rcases h x with h|h <;> simp [bb,D,fderiv_of_notMem_tsupport ℝ h,image_eq_zero_of_notMem_tsupport h]
  simp [B,this]
lemma Bpos (h:Te f) (p:Pauli 6 f) : 0≤ B f f := by
  rcases (show 0≤∫ x,f x^2 by positivity).eq_or_lt with z|z
  --> z : 0 = ∫ (x : X), f x ^ 2
  · have := (h.sq.s.continuous.ae_eq_iff_eq volume continuous_zero).1 ((integral_eq_zero_iff_of_nonneg (fun x=>sq_nonneg (f x)) h.sq.i).1 z.symm)
    --> this : (fun x => f x ^ 2) = 0
    have : f=0 := by ext x;/-> x : X  ⊢ f x = 0 x -/ simpa using congrFun this x
    simp [this,B,bb,D]
  --> z : 0 < ∫ (x : X), f x ^ 2
  let c := (√(∫ x,f x^2))⁻¹
  have cp : 0< c := by positivity
  have t := h.mul (contDiff_const (c:=c))
  --> t : Te fun x => c * f x
  have n : ∫ x,(c*f x)^2=1 := by simp only [mul_pow,integral_const_mul,c,inv_pow,Real.sq_sqrt z.le,inv_mul_cancel₀ z.ne']
  have l : Mo.groundEnergy≤ Mo.energy (fun x=>c*f x) := csInf_le bdd ⟨_,⟨t.s,t.c,fun i j a b x=>by simp only [p i j a b x,mul_neg],n⟩,rfl⟩
  have e := be t
  --> e : (B (fun x => c * f x) fun x => c * f x) = (2 * Mo.energy fun x => c * f x) + -2 * Mo.groundEnergy * ∫ (x : X), (c * f x) ^ 2
  rw [n,Bcm h.s h.s] at e
  --> e : c * c * B f f = (2 * Mo.energy fun x => c * f x) + -2 * Mo.groundEnergy * 1
  exact nonneg_of_mul_nonneg_right (by linarith) (mul_pos cp cp)
abbrev Pe := Equiv.Perm I
def pe (s:Pe) : X≃L[ℝ]X := (LinearEquiv.funCongrLeft ℝ Space s).toContinuousLinearEquiv
lemma Te.p (h:Te f) (s:Pe) : Te fun x=>f (x∘s) := ⟨h.s.comp (pe s).contDiff,h.c.comp_homeomorph (pe s).toHomeomorph⟩
lemma Bp (h:Te f) (s:Pe) : B (fun x=>f (x∘s)) (fun x=>f (x∘s))=B f f := by
  have d (i k x) : D (ev (s i) k) (fun x=>f (x∘s)) x=D (ev i k) f (x∘s) := by
    apply (hD (h.p s).s _ x).unique
    --> ⊢ HasDerivAt (fun t => f ((x + t • ev (s i) k) ∘ ⇑s)) (D (ev i k) f (x ∘ ⇑s)) 0
    have this (t:ℝ) : (x+t•ev (s i) k)∘s=x∘s+t•ev i k := by funext j;/-> j : I  ⊢ ((x + t • ev (s i) k) ∘ ⇑s) j = (x ∘ ⇑s + t • ev i k) j -/ simp [ev,Pi.single_apply]
    simpa only [this] using hD h.s (ev i k) (x∘s)
  have m : ∫ x:X,bb f f (x∘s)=B f f := (volume_measurePreserving_piCongrLeft (fun _:I=>Space) s).symm.integral_comp' (bb f f)
  rw [←m,B];congr 1;ext x
  --> x : X  ⊢ bb (fun x => f (x ∘ ⇑s)) (fun x => f (x ∘ ⇑s)) x = bb f f (x ∘ ⇑s)
  have p : Mo.potential (x∘s)=Mo.potential x := by
    simp only [pot,Function.comp]
    --> ⊢ (∑ x_1, ∑ x_2, 1 / ‖x (s x_1) - x (s x_2)‖) / 2 - ∑ x_1, Vn (x (s x_1)) + nuclearRepulsion nuclei = (∑ i, ∑ j, 1 / ‖x i - x j‖) / 2 - ∑ i, Vn (x i) + nuclearRepulsion nuclei
    rw [Equiv.sum_comp s (fun i=>Vn (x i)),Fintype.sum_equiv s _ (fun i=>∑ j,1/‖x i-x j‖) fun i=>Equiv.sum_comp s fun j=>1/‖x (s i)-x j‖]
  unfold bb;rw [←Equiv.sum_comp s];/-> ⊢ ∑ i, ∑ k, D (ev (s i) k) (fun x => f (x ∘ ⇑s)) x * D (ev (s i) k) (fun x => f (x ∘ ⇑s)) x + 2 * ((Mo.potential x - Mo.groundEnergy) * ((fun x => f (x ∘ ⇑s)) x * (fun x => f (x ∘ ⇑s)) x)) = ∑ i, ∑ k, D (ev i k) f (x ∘ ⇑s) * D (ev i k) f (x ∘ ⇑s) + 2 * ((Mo.potential (x ∘ ⇑s) - Mo.groundEnergy) * (f (x ∘ ⇑s) * f (x ∘ ⇑s))) -/ simp only [d,p]
def sg (s:Pe) : ℝ := ((Equiv.Perm.sign s:ℤˣ):ℤ)
lemma sgm (s t) : sg (s*t)=sg s*sg t := by simp [sg]
lemma sg2 (s) : sg s*sg s=1 := by rw [←sgm];/-> ⊢ sg (s * s) = 1 -/ simp [sg]
lemma sgs {i j:I} (h:i≠j) : sg (Equiv.swap i j)= -1 := by simp [sg,h]
def Gr : Subgroup Pe where
  carrier := {s|∀ j,(s j).val< 6 ↔ j.val< 6}
  one_mem' := fun _=>Iff.rfl
  mul_mem' := fun a b j=>(a _).trans (b j)
  inv_mem' := fun {s} a j=>by simpa using (a (s⁻¹ j)).symm
lemma swg {i j:I} (h:i.val< 6↔j.val< 6) : Equiv.swap i j∈Gr := by intro k;/-> k : I  ⊢ ↑((Equiv.swap i j) k) < 6 ↔ ↑k < 6 -/ grind
def Pa (i:I) (f:X→ℝ) := ∀ a b:I,a≠i→b≠i→a≠b→(a.val< 6↔b.val< 6)→∀ x:X,f (x∘Equiv.swap a b)= -f x
lemma pas {i} (p:Pa i f) (s:Pe) (m:s∈Gr) (e:s i=i) (x:X) : f (x∘s)=sg s*f x := by
  induction' n:s.support.card using Nat.strong_induction_on with N ih generalizing s x
  --> N : ℕ
  --> ih : ∀ m < N, ∀ s ∈ Gr, s i = i → ∀ (x : X), (Equiv.Perm.support s).card = m → f (x ∘ ⇑s) = sg s * f x
  --> n : (Equiv.Perm.support s).card = N
  by_cases z:s=1
  --> z : s = 1
  · simp [z,sg]
  --> z : ¬s = 1
  obtain ⟨a,ha⟩ : ∃ a,s a≠a := by contrapose! z;/-> z : ∀ (a : I), s a = a  ⊢ s = 1 -/ exact Equiv.ext z
  have u:a≠i := by grind
  have v:s a≠i := fun h=>u (s.injective (h.trans e.symm))
  have := ih _ (n ▸ Equiv.Perm.card_support_swap_mul ha) (Equiv.swap a (s a)*s) (Gr.mul_mem (swg (m a).symm) m) (by simp [e,Equiv.swap_apply_of_ne_of_ne u.symm v.symm]) (x∘Equiv.swap a (s a)) rfl
  --> this : f ((x ∘ ⇑(Equiv.swap a (s a))) ∘ ⇑(Equiv.swap a (s a) * s)) = sg (Equiv.swap a (s a) * s) * f (x ∘ ⇑(Equiv.swap a (s a)))
  rw [p _ _ u v ha.symm (m a).symm,sgm,sgs ha.symm] at this
  --> this : f ((x ∘ ⇑(Equiv.swap a (s a))) ∘ ⇑(Equiv.swap a (s a) * s)) = -1 * sg s * -f x
  simpa [Function.comp_def] using this
lemma far {i} (h:Te f) (p:Pa i f) (R:ℝ) (S:∀ x∈tsupport f,R<‖x i‖ ∧ ∀ j,j≠i→‖x j‖≤ R) : 0≤ B f f := by
  haveI : Fintype Gr := Fintype.ofFinite _
  let F (s:Gr) (x:X) := sg s*f (x∘s.1)
  have t (s) : Te (F s) := (h.p s.1).mul contDiff_const
  have ts : Te fun x=>∑ s,F s x := ⟨ContDiff.sum fun s _=>(t s).s,by
    --> ⊢ HasCompactSupport fun x => ∑ s, F s x
    rw [←Finset.sum_fn];/-> ⊢ HasCompactSupport (∑ c, F c) -/ exact Finset.sum_induction _ HasCompactSupport (fun _ _ a b=>a.add b) HasCompactSupport.zero fun s _=>(t s).c⟩
  have P := Bpos ts (fun a b n e x=>by
    --> a b : Fin 11;  n : a ≠ b;  e : ↑a < 6 ↔ ↑b < 6;  x : Fin 11 → Space
    --> ⊢ ∑ s, F s (x ∘ ⇑(Equiv.swap a b)) = -∑ s, F s x
    rw [←Finset.sum_neg_distrib]
    --> ⊢ ∑ s, F s (x ∘ ⇑(Equiv.swap a b)) = ∑ x_1, -F x_1 x
    refine Fintype.sum_equiv (Equiv.mulLeft (⟨_,swg e⟩:Gr)) _ _ fun s=>?_
    --> s : ↥Gr  ⊢ F s (x ∘ ⇑(Equiv.swap a b)) = -F ((Equiv.mulLeft ⟨Equiv.swap a b, ⋯⟩) s) x
    simp [F,sgm,sgs n,Function.comp_def])
  --> P : 0 ≤ B (fun x => ∑ s, F s x) fun x => ∑ s, F s x
  have d (v x) : D v (fun x=>∑ s,F s x) x=∑ s,D v (F s) x := (hD ts.s v x).unique (HasDerivAt.fun_sum fun s _=>hD (t s).s v x)
  have Q := (jb ts ts).le (J.sum fun s:Gr×Gr=>jb (t s.1) (t s.2)) (fun x=>by
    --> x : X  ⊢ bb (fun x => ∑ s, F s x) (fun x => ∑ s, F s x) x ≤ ∑ i, bb (F i.1) (F i.2) x
    have e (a b:Gr→ℝ) : (∑ s,a s)*(∑ s,b s)=∑ s:Gr×Gr,a s.1*b s.2 := by rw [Finset.sum_mul_sum,Fintype.sum_prod_type]
    simp only [bb,d,e]
    --> ⊢ ∑ x_1, ∑ x_2, ∑ s, D (ev x_1 x_2) (F s.1) x * D (ev x_1 x_2) (F s.2) x + 2 * ((Mo.potential x - Mo.groundEnergy) * ∑ s, F s.1 x * F s.2 x) ≤ ∑ i, (∑ i_1, ∑ k, D (ev i_1 k) (F i.1) x * D (ev i_1 k) (F i.2) x + 2 * ((Mo.potential x - Mo.groundEnergy) * (F i.1 x * F i.2 x)))
    simp only [Finset.sum_add_distrib,Finset.mul_sum,Finset.sum_comm (t:=(Finset.univ:Finset (Gr×Gr))),le_refl])
  --> Q : (B (fun x => ∑ s, F s x) fun x => ∑ s, F s x) ≤ ∑ i, B (F i.1) (F i.2)
  have dg (s) : B (F s) (F s)=B f f := by rw [Bcm (h.p _).s (h.p _).s,sg2,Bp h,one_mul]
  by_contra! n
  --> n : B f f < 0  ⊢ False
  refine (P.trans Q).not_gt (Finset.sum_neg' ?_ ⟨(1,1),Finset.mem_univ _,by rwa [dg]⟩)
  --> ⊢ ∀ i ∈ Finset.univ, B (F i.1) (F i.2) ≤ 0
  rintro ⟨a,b⟩ _
  --> a b : ↥Gr;  a✝ : (a, b) ∈ Finset.univ  ⊢ B (F (a, b).1) (F (a, b).2) ≤ 0
  obtain ⟨c,rfl⟩ := mul_left_surjective a b
  --> c : ↥Gr;  a✝ : (a, (fun x => a * x) c) ∈ Finset.univ
  --> ⊢ B (F (a, (fun x => a * x) c).1) (F (a, (fun x => a * x) c).2) ≤ 0
  dsimp only
  --> ⊢ B (F a) (F (a * c)) ≤ 0
  by_cases e:c.1 i=i
  --> e : ↑c i = i
  · have : F (a*c)=F a := by
      ext x
      --> x : X  ⊢ F (a * c) x = F a x
      change sg (a.1*c.1)*f ((x∘a.1)∘c.1)=sg a*f _
      --> ⊢ sg (↑a * ↑c) * f ((x ∘ ⇑↑a) ∘ ⇑↑c) = sg ↑a * f (x ∘ ⇑↑a)
      rw [pas p _ c.2 e,sgm,mul_assoc,←mul_assoc (sg c),sg2,one_mul]
    rw [this,dg];/-> ⊢ B f f ≤ 0 -/ exact n.le
  --> e : ¬↑c i = i
  · refine (Bz fun x=>?_).le
    --> x : X  ⊢ x ∉ tsupport (F a) ∨ x ∉ tsupport (F (a * c))
    have k (s) (m:x∈tsupport (F s)) : x∘s.1∈tsupport f := tsupport_comp_subset_preimage f (pe s.1).continuous (tsupport_mul_subset_right m)
    by_contra! z
    --> z : x ∈ tsupport (F a) ∧ x ∈ tsupport (F (a * c))  ⊢ False
    exact ((S _ (k _ z.1)).2 _ e).not_gt (S _ (k _ z.2)).1
lemma remov {i} (h:Te f) (p:Pa i f) : (∫ x,T i f x)+2*(∫ x,Vi i x*f x^2)≤ B f f := by
  obtain ⟨R,R0,hR⟩ := h.c.isBounded.exists_pos_norm_le
  --> R : ℝ;  R0 : R > 0;  hR : ∀ x ∈ tsupport f, ‖x‖ ≤ R
  obtain ⟨a,ha⟩ := exists_norm_eq Space (show 0≤ 3*R+1 by positivity)
  --> a : Space;  ha : ‖a‖ = 3 * R + 1
  let Z (t:ℝ) := B f f+(t^2-1)*(∫ x,T i f x)+(-2)*(∫ x,Vi i x*f x^2)+22*t*∫ x,f x^2
  suffices 0≤ Z 0 by dsimp [Z] at this;/-> this : 0 ≤ ((B f f + (0 ^ 2 - 1) * ∫ (x : X), T i f x) + -2 * ∫ (x : X), Vi i x * f x ^ 2) + 22 * 0 * ∫ (x : X), f x ^ 2 -/ linarith
  have zc : Continuous Z := by dsimp [Z];/-> ⊢ Continuous fun t => ((B f f + (t ^ 2 - 1) * ∫ (x : X), T i f x) + -2 * ∫ (x : X), Vi i x * f x ^ 2) + 22 * t * ∫ (x : X), f x ^ 2 -/ fun_prop
  apply ge_of_tendsto ((zc.tendsto 0).mono_left (nhdsWithin_le_nhds (s:=Set.Ioi 0)))
  --> ⊢ ∀ᶠ (c : ℝ) in 𝓝[>] 0, 0 ≤ Z c
  filter_upwards [Ioo_mem_nhdsGT (zero_lt_one' ℝ)] with t ⟨t0,t1⟩
  --> t : ℝ;  t0 : 0 < t;  t1 : t < 1  ⊢ 0 ≤ Z t
  let w (j:I) := if j=i then t else 1
  let A:X→ₗ[ℝ]X := LinearMap.pi fun j=>w j•LinearMap.proj j
  have Ae (x j) : A x j=w j•x j := rfl
  have inj : Function.Injective A := fun x y e=>funext fun j=>smul_right_injective Space (show w j≠0 by dsimp [w];split_ifs <;> positivity) (congrFun e j)
  let Y (x:X):X := A x+Pi.single i a
  have yi (x) : Y x i=t•x i+a := by simp [Y,Ae,w]
  have yj (x j) (n:j≠i) : Y x j=x j := by simp [Y,Ae,w,n]
  have ys : ContDiff ℝ (⊤:ℕ∞) Y := A.toContinuousLinearMap.contDiff.add contDiff_const
  have k : Te fun x=>f (Y x) := ⟨h.s.comp ys,h.c.comp_homeomorph ((LinearEquiv.ofInjectiveEndo A inj).toContinuousLinearEquiv.toHomeomorph.trans (Homeomorph.addRight (Pi.single i a)))⟩
  have S (x) (m:Y x∈tsupport f) : 2*R+1≤ t*‖x i‖ ∧ ∀ j,j≠i→‖x j‖≤ R := by
    have b (j) := (norm_le_pi_norm (Y x) j).trans (hR _ m)
    --> b : ∀ (j : I), ‖Y x j‖ ≤ R
    refine ⟨?_,fun j n=>yj x j n ▸ b j⟩
    --> ⊢ 2 * R + 1 ≤ t * ‖x i‖
    have u := norm_sub_le (t•x i+a) (t•x i)
    --> u : ‖t • x i + a - t • x i‖ ≤ ‖t • x i + a‖ + ‖t • x i‖
    rw [add_sub_cancel_left,←yi,norm_smul,Real.norm_of_nonneg t0.le] at u
    --> u : ‖a‖ ≤ ‖Y x i‖ + t * ‖x i‖
    linarith [b i]
  have P := far (i:=i) k (fun b c u v n e x=>by
    --> b c : I;  u : b ≠ i;  v : c ≠ i;  n : b ≠ c;  e : ↑b < 6 ↔ ↑c < 6;  x : X
    --> ⊢ f (Y (x ∘ ⇑(Equiv.swap b c))) = -f (Y x)
    rw [←p b c u v n e];congr 1;funext j
    --> j : I  ⊢ Y (x ∘ ⇑(Equiv.swap b c)) j = (Y x ∘ ⇑(Equiv.swap b c)) j
    by_cases z:j=i
    --> z : j = i
    · simp [z,yi,Equiv.swap_apply_of_ne_of_ne u.symm v.symm]
    --> z : ¬j = i
    · exact (yj _ _ z).trans (yj x (Equiv.swap b c j) (by rw [Equiv.swap_apply_def];split_ifs <;> assumption)).symm) R (fun x m=>by
    --> x : X;  m : x ∈ tsupport fun x => f (Y x)  ⊢ R < ‖x i‖ ∧ ∀ (j : I), j ≠ i → ‖x j‖ ≤ R
    have s := S x (tsupport_comp_subset_preimage f ys.continuous m)
    --> s : 2 * R + 1 ≤ t * ‖x i‖ ∧ ∀ (j : I), j ≠ i → ‖x j‖ ≤ R
    exact ⟨by nlinarith [s.1,norm_nonneg (x i)],s.2⟩)
  --> P : 0 ≤ B (fun x => f (Y x)) fun x => f (Y x)
  have d (j l x) : D (ev j l) (fun x=>f (Y x)) x=w j*D (ev j l) f (Y x) := by
    have e : A (ev j l)=w j•ev j l := by funext m;/-> m : I  ⊢ A (ev j l) m = (w j • ev j l) m -/ by_cases z:m=j <;> simp [Ae,ev,z]
    apply (hD k.s _ x).unique
    --> ⊢ HasDerivAt (fun t => f (Y (x + t • ev j l))) (w j * D (ev j l) f (Y x)) 0
    simpa only [Y,map_add,map_smul,e,D,smul_eq_mul,add_right_comm] using hD h.s (w j•ev j l) (Y x)
  have tr {g b} (j:J g b) : J (fun x=>g (x+Pi.single i a)) b := ⟨j.1.comp_add_right _,by rw [integral_add_right_eq_self,j.2]⟩
  obtain ⟨c,c0,j⟩ := cov A inj (tr ((((jb h h).add ((jj (h.t i)).mul (t^2-1))).add ((jj (h.sq.w (li i))).mul (-2))).add ((jj h.sq.i).mul (22*t))))
  --> c : ℝ;  c0 : c > 0
  --> j : J (fun x => bb f f (A x + Pi.single i a) + (t ^ 2 - 1) * T i f (A x + Pi.single i a) + -2 * (Vi i (A x + Pi.single i a) * f (A x + Pi.single i a) ^ 2) + 22 * t * f (A x + Pi.single i a) ^ 2) (c * (((B f f + (t ^ 2 - 1) * ∫ (x : X), T i f x) + -2 * ∫ (x : X), Vi i x * f x ^ 2) + 22 * t * ∫ (x : X), f x ^ 2))
  refine nonneg_of_mul_nonneg_right (P.trans ((jb k k).le j fun x=>?_)) c0
  --> x : X
  --> ⊢ bb (fun x => f (Y x)) (fun x => f (Y x)) x ≤ bb f f (A x + Pi.single i a) + (t ^ 2 - 1) * T i f (A x + Pi.single i a) + -2 * (Vi i (A x + Pi.single i a) * f (A x + Pi.single i a) ^ 2) + 22 * t * f (A x + Pi.single i a) ^ 2
  rw [show A x+Pi.single i a=Y x from rfl]
  --> ⊢ … ≤ bb f f (Y x) + (t ^ 2 - 1) * T i f (Y x) + -2 * (Vi i (Y x) * f (Y x) ^ 2) + 22 * t * f (Y x) ^ 2
  have e (j) : T j (fun x=>f (Y x)) x=T j f (Y x)+if j=i then (t^2-1)*T j f (Y x) else 0 := by
    simp only [T,d,mul_pow,←Finset.mul_sum,w];/-> ⊢ (if j = i then t else 1) ^ 2 * ∑ i, D (ev j i) f (Y x) ^ 2 = ∑ k, D (ev j k) f (Y x) ^ 2 + if j = i then (t ^ 2 - 1) * ∑ k, D (ev j k) f (Y x) ^ 2 else 0 -/ split_ifs <;> ring
  simp only [bs,e,Finset.sum_add_distrib,Finset.sum_ite_eq',Finset.mem_univ,if_true]
  --> ⊢ ∑ x_1, T x_1 f (Y x) + (t ^ 2 - 1) * T i f (Y x) + 2 * (Mo.potential x - Mo.groundEnergy) * f (Y x) ^ 2 ≤ ∑ x_1, T x_1 f (Y x) + 2 * (Mo.potential (Y x) - Mo.groundEnergy) * f (Y x) ^ 2 + (t ^ 2 - 1) * T i f (Y x) + -2 * (Vi i (Y x) * f (Y x) ^ 2) + 22 * t * f (Y x) ^ 2
  rw [indep i x (Y x) (yj x)]
  --> ⊢ … + 2 * (Mo.potential (Y x) - Vi i (Y x) + Vi i x - Mo.groundEnergy) * f (Y x) ^ 2 ≤ …
  suffices Vi i x*f (Y x)^2≤ 11*t*f (Y x)^2 by linarith
  by_cases z:f (Y x)=0
  --> z : f (Y x) = 0
  · simp [z]
  --> z : ¬f (Y x) = 0
  have s := S x (subset_tsupport _ z)
  --> s : 2 * R + 1 ≤ t * ‖x i‖ ∧ ∀ (j : I), j ≠ i → ‖x j‖ ≤ R
  have v : 0≤ Vn (x i) := by simp only [Vn,nuclei,List.map,List.sum_cons,List.sum_nil];/-> ⊢ 0 ≤ 5 / ‖x i - !₂[-0.135, -1.175, 0]‖ + (4 / ‖x i - !₂[0.226, 2.221, 0]‖ + (1 / ‖x i - !₂[-0.541, 87e-3, -1.955]‖ + (1 / ‖x i - !₂[-0.541, 87e-3, 1.955]‖ + (1 / ‖x i - !₂[0.852, -3.178, 0]‖ + 0)))) -/ positivity
  have u : ∑ j,1/‖x i-x j‖≤∑ j:I,t := Finset.sum_le_sum fun j _=>by
    --> j : I;  x✝ : j ∈ Finset.univ  ⊢ 1 / ‖x i - x j‖ ≤ t
    by_cases n:j=i
    --> n : j = i
    · simp [n,t0.le]
    --> n : ¬j = i
    apply div_le_of_le_mul₀ (norm_nonneg _) t0.le
    --> ⊢ 1 ≤ t * ‖x i - x j‖
    nlinarith only [s.1,s.2 j n,norm_sub_norm_le (x i) (x j),t0,t1,R0]
  rw [show ∑ j:I,t=11*t by simp] at u
  --> u : ∑ j, 1 / ‖x i - x j‖ ≤ 11 * t
  gcongr;unfold Vi;/-> ⊢ ∑ j, 1 / ‖x i - x j‖ - Vn (x i) ≤ 11 * t -/ linarith
open Numerics
def st (t:ℝ) := Real.smoothTransition (1000000*t)
lemma sts : ContDiff ℝ (⊤:ℕ∞) st := Real.smoothTransition.contDiff.comp (by fun_prop)
def et (t:ℝ) := ∫ u in (0:ℝ)..t,st u
lemma etd (t) : HasDerivAt et (st t) t := (sts.continuous.integral_hasStrictDerivAt 0 t).hasDerivAt
lemma ets : ContDiff ℝ (⊤:ℕ∞) et := contDiff_infty_iff_deriv.2 ⟨fun t=>(etd t).differentiableAt,by rw [funext fun t=>(etd t).deriv];/-> ⊢ ContDiff ℝ (↑⊤) st -/ exact sts⟩
lemma st0 (t) : 0≤ st t := Real.smoothTransition.nonneg _
lemma st1 (t) : |st t|≤ 1 := by rw [abs_of_nonneg (st0 t)];/-> ⊢ st t ≤ 1 -/ exact Real.smoothTransition.le_one _
lemma etz {t} (h:t≤ 0) : et t=0 := by
  rw [et,intervalIntegral.integral_congr (g:=fun _=>0)];/-> ⊢ ∫ (x : ℝ) in 0..t, 0 = 0 -/ simp
  --> ⊢ Set.EqOn st (fun x => 0) (Set.uIcc 0 t)
  intro u m;rw [Set.uIcc_of_ge h] at m;/-> u : ℝ;  m : u ∈ Set.Icc t 0  ⊢ st u = (fun x => 0) u -/ exact Real.smoothTransition.zero_of_nonpos (by linarith [m.2])
lemma et0 (t) : 0≤ et t := (le_total t 0).elim (fun h=>(etz h).ge) fun h=>intervalIntegral.integral_nonneg h fun u _=>st0 u
lemma etu (t) : et t≤|t| := (le_abs_self _).trans (by simpa [et] using intervalIntegral.norm_integral_le_of_norm_le_const (a:=0) (b:=t) (f:=st) fun u _=>st1 u)
lemma etl (t) : t-0.000001≤ et t := by
  rcases le_total t 0.000001 with h|h
  --> h : t ≤ 1e-6
  · linarith [et0 t]
  --> h : 1e-6 ≤ t
  have e : et t-et 0.000001=∫ u in (0.000001:ℝ)..t,st u := intervalIntegral.integral_interval_sub_left (sts.continuous.intervalIntegrable _ _) (sts.continuous.intervalIntegrable _ _)
  rw [intervalIntegral.integral_congr (g:=fun _=>1)] at e
  --> e : et t - et 1e-6 = ∫ (x : ℝ) in 1e-6..t, 1
  · simp at e;/-> e : et t - et 1e-6 = t - 1e-6 -/ linarith [et0 0.000001]
  --> ⊢ Set.EqOn st (fun x => 1) (Set.uIcc 1e-6 t)
  intro u m;rw [Set.uIcc_of_le h] at m;/-> u : ℝ;  m : u ∈ Set.Icc 1e-6 t  ⊢ st u = (fun x => 1) u -/ exact Real.smoothTransition.one_of_one_le (by linarith [m.1])
lemma pd (c:ℕ→ℝ) (n) (t:ℝ) : HasDerivAt (fun x=>∑ k∈Finset.range n,c k*x^k) (∑ k∈Finset.range n,c k*k*t^(k-1)) t :=
  HasDerivAt.fun_sum fun k _=>by rw [mul_assoc];/-> ⊢ HasDerivAt (fun x => c k * x ^ k) (c k * (↑k * t ^ (k - 1))) t -/ exact (hasDerivAt_pow k t).const_mul _
lemma enc (c:ℕ→ℝ) (e:ℕ→ℕ) (s:Finset ℕ) {a r b:ℝ} (z:0≤ a) (l:a≤ r) (u:r≤ b) : |∑ k∈s,c k*r^e k-∑ k∈s,c k*a^e k|≤∑ k∈s,|c k| *(b^e k-a^e k) := by
  rw [←Finset.sum_sub_distrib]
  --> ⊢ |∑ x ∈ s, (c x * r ^ e x - c x * a ^ e x)| ≤ ∑ k ∈ s, |c k| * (b ^ e k - a ^ e k)
  refine (Finset.abs_sum_le_sum_abs _ _).trans (Finset.sum_le_sum fun k _=>?_)
  --> k : ℕ;  x✝ : k ∈ s  ⊢ |c k * r ^ e k - c k * a ^ e k| ≤ |c k| * (b ^ e k - a ^ e k)
  have := z.trans l
  --> this : 0 ≤ r
  rw [←mul_sub,abs_mul,abs_of_nonneg (sub_nonneg.2 (pow_le_pow_left₀ z l _))];/-> ⊢ |c k| * (r ^ e k - a ^ e k) ≤ |c k| * (b ^ e k - a ^ e k) -/ gcongr
def ff (s:ℝ) := if s< 1.500^2 then et (pf s) else 0
lemma pfs : ContDiff ℝ (⊤:ℕ∞) pf := by unfold pf;/-> ⊢ ContDiff ℝ ↑⊤ fun x => ∑ k ∈ Finset.range 8, cf k * x ^ k -/ fun_prop
lemma ffl {s:ℝ} (h:s< 1.500^2) : ff=ᶠ[𝓝 s] et∘pf := by filter_upwards [gt_mem_nhds h] with t h using if_pos h
lemma ffr (H:Facts) {s:ℝ} (h:1.500^2≤ s) : ff=ᶠ[𝓝 s] fun _=>0 := by
  rcases h.eq_or_lt with rfl|h
  --> h : 1.500 ^ 2 ≤ 1.500 ^ 2  ⊢ ff =ᶠ[𝓝 (1.500 ^ 2)] fun x => 0
  · filter_upwards [(pfs.continuous.tendsto _).eventually (gt_mem_nhds H.1)] with t h
    --> t : ℝ;  h : pf t < 0  ⊢ ff t = 0
    simp [ff,etz (t:=pf t) (by simpa using h.le)]
  --> h : 1.500 ^ 2 < s
  · filter_upwards [lt_mem_nhds h] with t h using if_neg h.not_gt
lemma ffs (H:Facts) : ContDiff ℝ (⊤:ℕ∞) ff := contDiff_iff_contDiffAt.2 fun s=>(lt_or_ge s (1.500^2)).elim (fun h=>(ets.comp pfs).contDiffAt.congr_of_eventuallyEq (ffl h)) fun h=>contDiffAt_const.congr_of_eventuallyEq (ffr H h)
def O : Space := !₂[-0.541,0.087,1.955]
lemma vnb (y:Space) {b:ℝ} (h:‖y-O‖≤ b) (u:b≤ 1.500) : Vn y≤ 1/‖y-O‖+vr b := by
  have k (c:Space) (z d:ℝ) (p:0≤ z ∧ 1.500< d ∧ d^2≤∑ k,(c-O) k^2) : z/‖y-c‖≤ z/(d-b) := by
    rw [ns] at p
    --> p : 0 ≤ z ∧ 1.500 < d ∧ d ^ 2 ≤ ‖c - O‖ ^ 2
    have := le_of_sq_le_sq p.2.2 (norm_nonneg _)
    --> this : d ≤ ‖c - O‖
    apply div_le_div_of_nonneg_left p.1 (by linarith [p.2.1])
    --> ⊢ d - b ≤ ‖y - c‖
    linarith [norm_sub_le_norm_sub_add_norm_sub c y O,norm_sub_rev c y]
  have a := k !₂[-0.135,-1.175,0] 5 2.362 (by simp [O,Fin.sum_univ_three];/-> ⊢ 1.500 < 2.362 ∧ 2.362 ^ 2 ≤ (-0.135 + 0.541) ^ 2 + (-1.175 - 87e-3) ^ 2 + 1.955 ^ 2 -/ norm_num)
  --> a : 5 / ‖y - !₂[-0.135, -1.175, 0]‖ ≤ 5 / (2.362 - b)
  have b := k !₂[0.226,2.221,0] 4 2.994 (by simp [O,Fin.sum_univ_three];/-> ⊢ 1.500 < 2.994 ∧ 2.994 ^ 2 ≤ (0.226 + 0.541) ^ 2 + (2.221 - 87e-3) ^ 2 + 1.955 ^ 2 -/ norm_num)
  --> h : ‖y - O‖ ≤ b✝;  u : b✝ ≤ 1.500
  --> k : ∀ (c : Space) (z d : ℝ), 0 ≤ z ∧ 1.500 < d ∧ d ^ 2 ≤ ∑ k, (c - O).ofLp k ^ 2 → z / ‖y - c‖ ≤ z / (d - b✝)
  --> a : 5 / ‖y - !₂[-0.135, -1.175, 0]‖ ≤ 5 / (2.362 - b✝)
  --> b : 4 / ‖y - !₂[0.226, 2.221, 0]‖ ≤ 4 / (2.994 - b✝)  ⊢ Vn y ≤ 1 / ‖y - O‖ + vr b✝
  have c := k !₂[-0.541,0.087,-1.955] 1 3.91 (by simp [O,Fin.sum_univ_three];/-> ⊢ 1.500 < 3.91 ∧ 3.91 ^ 2 ≤ (-1.955 - 1.955) ^ 2 -/ norm_num)
  --> c : 1 / ‖y - !₂[-0.541, 87e-3, -1.955]‖ ≤ 1 / (3.91 - b✝)
  have d := k !₂[0.852,-3.178,0] 1 4.052 (by simp [O,Fin.sum_univ_three];/-> ⊢ 1.500 < 4.052 ∧ 4.052 ^ 2 ≤ (0.852 + 0.541) ^ 2 + (-3.178 - 87e-3) ^ 2 + 1.955 ^ 2 -/ norm_num)
  --> d : 1 / ‖y - !₂[0.852, -3.178, 0]‖ ≤ 1 / (4.052 - b✝)
  simp only [Vn,nuclei,List.map,List.sum_cons,List.sum_nil,vr,O];/-> ⊢ 5 / ‖y - !₂[-0.135, -1.175, 0]‖ + (4 / ‖y - !₂[0.226, 2.221, 0]‖ + (1 / ‖y - !₂[-0.541, 87e-3, -1.955]‖ + (1 / ‖y - !₂[-0.541, 87e-3, 1.955]‖ + (1 / ‖y - !₂[0.852, -3.178, 0]‖ + 0)))) ≤ 1 / ‖y - !₂[-0.541, 87e-3, 1.955]‖ + (5 / (2.362 - b✝) + 4 / (2.994 - b✝) + 1 / (3.91 - b✝) + 1 / (4.052 - b✝)) -/ linarith
lemma mx {a r b:ℝ} (l:a≤ r) (u:r≤ b) (d:ℝ) : r*d≤ max (a*d) (b*d) := (le_total d 0).elim (fun h=>le_max_of_le_left (by nlinarith)) fun h=>le_max_of_le_right (by nlinarith)
def bin (r:ℝ) := min ⌊r*1000⌋₊ 8000
lemma bl (r) : bin r< 8001 := by unfold bin;/-> ⊢ min ⌊r * 1000⌋₊ 8000 < 8001 -/ omega
def hh (r:ℝ) := (pp r+r*dp r-pp r^2)/r^2
def er (r:ℝ) := 4.0004*(r^2*deriv ff (r^2)^2)
lemma one (H:Facts) (y:Space) (r:ℝ) (e:‖y-O‖=r) : ff (r^2)^2≤ 100 ∧ gg (bin r)≤ ff (r^2)^2 ∧ (r≠0→1/r^2+er r+(2*Vn y-hh r)*ff (r^2)^2≤ cc (bin r)) := by
  have r0 : 0≤ r := e ▸ norm_nonneg _
  rcases le_or_gt 1.500 r with h|h
  --> h : 1.500 ≤ r
  · have z := ffr H (s:=r^2) (by gcongr)
    --> z : ff =ᶠ[𝓝 (r ^ 2)] fun x => 0
    have b : 1500≤ bin r := le_min (Nat.le_floor (by push_cast;linarith)) (by simp)
    have q := (H.2.2.1 (bin r) (by simpa using bl r)).resolve_left (by omega)
    --> q : gg (bin r) ≤ 0 ∧ 1 / (↑(bin r) / 1000) ^ 2 ≤ cc (bin r)
    have l : (bin r:ℝ)≤ r*1000 := (Nat.le_floor_iff (by positivity)).1 (min_le_left _ _)
    have : 1/r^2≤ cc (bin r) := le_trans (by gcongr;linarith) q.2
    rw [er,z.deriv_eq,z.eq_of_nhds]
    --> ⊢ 0 ^ 2 ≤ 100 ∧ gg (bin r) ≤ 0 ^ 2 ∧ (r ≠ 0 → 1 / r ^ 2 + 4.0004 * (r ^ 2 * deriv (fun x => 0) (r ^ 2) ^ 2) + (2 * Vn y - hh r) * 0 ^ 2 ≤ cc (bin r))
    exact ⟨by simp,by simpa using q.1,fun _=>by simpa using this⟩
  --> h : r < 1.500
  let n := ⌊r*10000000⌋₊
  have nl : n< 15000000 := (Nat.floor_lt (by positivity)).2 (by push_cast;/-> ⊢ r * 10000000 < 15000000 -/ linarith)
  have nb : n/10000=bin r := by
    have : ⌊r*1000⌋₊=n/10000 := by rw [←Nat.floor_div_natCast];congr 1;push_cast;/-> ⊢ r * 1000 = r * 10000000 / 10000 -/ ring
    unfold bin;/-> ⊢ n / 10000 = min ⌊r * 1000⌋₊ 8000 -/ omega
  obtain ⟨a,b,a0,l,u,b1,q⟩ : ∃ a b:ℝ,0≤ a ∧ a≤ r ∧ r≤ b ∧ b≤ 1.500 ∧ slack a b (cc (n/10000)) (gg (n/10000))≤ 0 := by
    have a : (n:ℝ)≤ r*10000000 := Nat.floor_le (by positivity)
    have b : r*10000000< n+1 := Nat.lt_floor_add_one _
    have c : (n:ℝ)+1≤ 15000000 := by exact_mod_cast nl
    exact ⟨n/10000000,(n+1)/10000000,by positivity,by linarith,by linarith,by linarith,H.2.1 n (by simpa using nl)⟩
  simp only [nb,slack,max_le_iff] at q
  --> q : (hi a b - 10 ≤ 0 ∧ (if gg (bin r) ≤ 0 then -1 else gg (bin r) - lo a b ^ 2) ≤ 0) ∧ 1 + 4.0004 * (b ^ 4 * (|df (a ^ 2)| + dfe (a ^ 2) (b ^ 2)) ^ 2) + max (lo a b ^ 2 * ww a b) (hi a b ^ 2 * ww a b) + max (a ^ 2 * -cc (bin r)) (b ^ 2 * -cc (bin r)) ≤ 0
  obtain ⟨⟨q1,q2⟩,q3⟩ := q
  --> q3 : 1 + 4.0004 * (b ^ 4 * (|df (a ^ 2)| + dfe (a ^ 2) (b ^ 2)) ^ 2) + max (lo a b ^ 2 * ww a b) (hi a b ^ 2 * ww a b) + max (a ^ 2 * -cc (bin r)) (b ^ 2 * -cc (bin r)) ≤ 0
  --> q1 : hi a b - 10 ≤ 0;  q2 : (if gg (bin r) ≤ 0 then -1 else gg (bin r) - lo a b ^ 2) ≤ 0
  have L : a^2≤ r^2 := by gcongr
  have U : r^2≤ b^2 := by gcongr
  have e1 : |pf (r^2)-pf (a^2)|≤ pfe (a^2) (b^2) := enc _ _ _ (sq_nonneg a) L U
  have e2 : |df (r^2)-df (a^2)|≤ dfe (a^2) (b^2) := enc _ _ _ (sq_nonneg a) L U
  have e3 : |pp r-pp a|≤ ppe a b := enc _ _ _ a0 l u
  have e4 : |dp r-dp a|≤ dpe a b := enc _ _ _ a0 l u
  have ab {x y e:ℝ} (h:|x-y|≤ e) : |x|≤|y|+e := by linarith only [h,abs_sub_abs_le_abs_sub x y]
  have sq {x y:ℝ} (h:|x|≤ y) : x^2≤ y^2 := by rw [←sq_abs x];/-> ⊢ |x| ^ 2 ≤ y ^ 2 -/ gcongr
  have z := ffl (s:=r^2) (by gcongr)
  --> z : ff =ᶠ[𝓝 (r ^ 2)] et ∘ pf
  have fe : ff (r^2)=et (pf (r^2)) := z.eq_of_nhds
  have fu : |ff (r^2)|≤ hi a b := by rw [fe,abs_of_nonneg (et0 _)];/-> ⊢ et (pf (r ^ 2)) ≤ hi a b -/ exact (etu _).trans (ab e1)
  have fl : lo a b^2≤ ff (r^2)^2 := by
    rw [fe];/-> ⊢ lo a b ^ 2 ≤ et (pf (r ^ 2)) ^ 2 -/ exact pow_le_pow_left₀ (le_max_right _ _) (max_le (by linarith only [etl (pf (r^2)),(abs_le.1 e1).1]) (et0 _)) 2
  refine ⟨by linarith only [sq (fu.trans (sub_nonpos.1 q1))],by split_ifs at q2 <;> linarith [sq_nonneg (ff (r^2))],fun rn=>?_⟩
  --> rn : r ≠ 0  ⊢ 1 / r ^ 2 + er r + (2 * Vn y - hh r) * ff (r ^ 2) ^ 2 ≤ cc (bin r)
  have d : |deriv ff (r^2)|≤|df (r^2)| := by
    have p : HasDerivAt pf (df (r^2)) (r^2) := pd _ _ _
    rw [z.deriv_eq,((etd _).comp _ p).deriv,abs_mul];/-> ⊢ |st (pf (r ^ 2))| * |df (r ^ 2)| ≤ |df (r ^ 2)| -/ exact mul_le_of_le_one_left (abs_nonneg _) (st1 _)
  have d2 := mul_le_mul U (sq (d.trans (ab e2))) (sq_nonneg _) (sq_nonneg _)
  --> d2 : r ^ 2 * deriv ff (r ^ 2) ^ 2 ≤ b ^ 2 * (|df (a ^ 2)| + dfe (a ^ 2) (b ^ 2)) ^ 2
  have v0 : 0≤ vr b := by
    unfold vr;/-> ⊢ 0 ≤ 5 / (2.362 - b) + 4 / (2.994 - b) + 1 / (3.91 - b) + 1 / (4.052 - b) -/ refine add_nonneg (add_nonneg (add_nonneg ?_ ?_) ?_) ?_ <;> apply div_nonneg <;> linarith only [b1]
  have v := mul_le_mul_of_nonneg_left (vnb y (e ▸ u) b1) (sq_nonneg r)
  --> v : r ^ 2 * Vn y ≤ r ^ 2 * (1 / ‖y - O‖ + vr b)
  rw [e,mul_add,show r^2*(1/r)=r by field_simp] at v
  --> v : r ^ 2 * Vn y ≤ r + r ^ 2 * vr b
  have w : 2*r^2*Vn y-(pp r+r*dp r-pp r^2)≤ ww a b := by
    simp only [ww]
    --> ⊢ … ≤ (|pp a| + ppe a b) ^ 2 - pp a + ppe a b + max (a * (dpe a b - dp a)) (b * (dpe a b - dp a)) + 2 * (b + b ^ 2 * vr b)
    linarith only [u,v,mul_le_mul_of_nonneg_right U v0,sq (ab e3),(abs_le.1 e3).1,mul_le_mul_of_nonneg_left (abs_le.1 e4).1 r0,mx l u (dpe a b-dp a)]
  unfold er hh;field_simp
  --> ⊢ 1 + r ^ 4 * 4.0004 * deriv ff (r ^ 2) ^ 2 + (r ^ 2 * 2 * Vn y - (pp r + r * dp r - pp r ^ 2)) * ff (r ^ 2) ^ 2 ≤ r ^ 2 * cc (bin r)
  linarith only [q3,mul_le_mul U d2 (by positivity) (sq_nonneg b),mx L U (-cc (bin r)),mx fl (sq fu) (ww a b),mul_le_mul_of_nonneg_left w (sq_nonneg (ff (r^2)))]
def Fi (i:I) (x:X) := ff (‖x i-O‖^2)
lemma many (H:Facts) (x:X) (n:∀ i,x i≠O) (m:∀ i j,i≠j→x i≠x j) : ∑ i,(1/‖x i-O‖^2+er ‖x i-O‖-(hh ‖x i-O‖+2*Vi i x)*Fi i x^2)≤ 53.052 := by
  let b (i) := bin ‖x i-O‖
  let M (i j) := ∑ k∈Finset.range 4,vv (b i) k*vv (b j) k
  let K (i j) := Fi i x^2/‖x i-x j‖
  have u (r) (h:bin r< 8000) : r*1000< bin r+1 := by
    rw [show bin r=⌊r*1000⌋₊ by unfold bin at h ⊢;omega];/-> ⊢ r * 1000 < ↑⌊r * 1000⌋₊ + 1 -/ exact Nat.lt_floor_add_one _
  have k (i j) (h:i≠j) : Numerics.ker (b i) (b j)≤ K i j := by
    unfold Numerics.ker;split_ifs with z
    --> z : b i < 8000 ∧ b j < 8000  ⊢ gg (b i) / ((↑(b i) + ↑(b j) + 2) / 1000) ≤ K i j
    · refine div_le_div₀ (sq_nonneg _) (one H _ _ rfl).2.1 (norm_pos_iff.2 (sub_ne_zero.2 (m i j h))) ?_
      --> ⊢ ‖x i - x j‖ ≤ (↑(b i) + ↑(b j) + 2) / 1000
      dsimp only [b]
      --> ⊢ ‖x i - x j‖ ≤ (↑(bin ‖x i - O‖) + ↑(bin ‖x j - O‖) + 2) / 1000
      linarith [u _ z.1,u _ z.2,norm_sub_le_norm_sub_add_norm_sub (x i) O (x j),norm_sub_rev O (x j)]
    --> z : ¬(b i < 8000 ∧ b j < 8000)  ⊢ 0 ≤ K i j
    · positivity
  have p (i j) : ee (b i)+ee (b j)-2*K i j-2*K j i+M i j≤ 53.052/55+if i=j then 2*ee (b i)+M i i-53.052/55 else 0 := by
    split_ifs with h
    --> h : i = j
    --> ⊢ ee (b i) + ee (b j) - 2 * K i j - 2 * K j i + M i j ≤ 53.052 / 55 + (2 * ee (b i) + M i i - 53.052 / 55)
    · subst h;simp [K];/-> ⊢ ee (b i) + ee (b i) ≤ 2 * ee (b i) -/ linarith
    --> h : ¬i = j  ⊢ ee (b i) + ee (b j) - 2 * K i j - 2 * K j i + M i j ≤ 53.052 / 55 + 0
    have := H.2.2.2.1 (b i) (by simpa using bl _) (b j) (by simpa using bl _)
    --> this : ee (b i) + ee (b j) - 2 * Numerics.ker (b i) (b j) - 2 * Numerics.ker (b j) (b i) + ∑ k ∈ Finset.range 4, vv (b i) k * vv (b j) k ≤ 53.052 / 55
    dsimp only [M];/-> ⊢ ee (b i) + ee (b j) - 2 * K i j - 2 * K j i + ∑ k ∈ Finset.range 4, vv (b i) k * vv (b j) k ≤ 53.052 / 55 + 0 -/ linarith [k i j h,k j i (Ne.symm h)]
  have P := Finset.sum_le_sum (s:=.univ) fun i _=>Finset.sum_le_sum (s:=.univ) fun j _=>p i j
  --> P : ∑ i, ∑ i_1, (ee (b i) + ee (b i_1) - 2 * K i i_1 - 2 * K i_1 i + M i i_1) ≤ ∑ i, ∑ i_1, (53.052 / 55 + if i = i_1 then 2 * ee (b i) + M i i - 53.052 / 55 else 0)
  have M0 : 0≤∑ i,∑ j,M i j := by
    simp only [M,Finset.sum_comm (t:=Finset.range 4),←Finset.sum_mul_sum]
    --> ⊢ 0 ≤ ∑ x ∈ Finset.range 4, (∑ i, vv (b i) x) * ∑ i, vv (b i) x
    exact Finset.sum_nonneg fun _ _=>mul_self_nonneg _
  refine le_trans (Finset.sum_le_sum (g:=fun i=>10*ee (b i)-(1/2)*M i i-2*∑ j,K i j) fun i _=>?_) ?_
  --> i : I;  x✝ : i ∈ Finset.univ
  --> ⊢ 1 / ‖x i - O‖ ^ 2 + er ‖x i - O‖ - … ≤ 10 * ee (b i) - 1 / 2 * M i i - 2 * ∑ j, K i j
  · have := (one H (x i) _ rfl).2.2 (by simpa [sub_eq_zero] using n i)
    --> this : 1 / ‖x i - O‖ ^ 2 + er ‖x i - O‖ + (2 * Vn (x i) - hh ‖x i - O‖) * ff (‖x i - O‖ ^ 2) ^ 2 ≤ cc (bin ‖x i - O‖)
    rw [show ∑ j,K i j=Fi i x^2*∑ j,1/‖x i-x j‖ by simp only [K,Finset.mul_sum,mul_one_div]]
    --> ⊢ … ≤ 10 * ee (b i) - 1 / 2 * M i i - 2 * (Fi i x ^ 2 * ∑ j, 1 / ‖x i - x j‖)
    simp only [ee,M,b,Vi,Fi];/-> ⊢ 1 / ‖x i - O‖ ^ 2 + er ‖x i - O‖ - (hh ‖x i - O‖ + 2 * (∑ j, 1 / ‖x i - x j‖ - Vn (x i))) * ff (‖x i - O‖ ^ 2) ^ 2 ≤ 10 * (cc (bin ‖x i - O‖) / 10 + (∑ x_1 ∈ Finset.range 4, vv (bin ‖x i - O‖) x_1 * vv (bin ‖x i - O‖) x_1) / 20) - 1 / 2 * ∑ x_1 ∈ Finset.range 4, vv (bin ‖x i - O‖) x_1 * vv (bin ‖x i - O‖) x_1 - 2 * (ff (‖x i - O‖ ^ 2) ^ 2 * ∑ j, 1 / ‖x i - x j‖) -/ linarith
  --> ⊢ ∑ i, (10 * ee (b i) - 1 / 2 * M i i - 2 * ∑ j, K i j) ≤ 53.052
  simp only [Finset.sum_add_distrib,Finset.sum_sub_distrib,Finset.sum_ite_eq,Finset.mem_univ,if_true,Finset.sum_const,Finset.card_univ,Fintype.card_fin,nsmul_eq_mul,←Finset.mul_sum] at P ⊢
  --> P : ↑11 * ∑ x, ee (b x) + ↑11 * ∑ x, ee (b x) - 2 * ∑ i, ∑ i_1, K i i_1 - 2 * ∑ i, ∑ i_1, K i_1 i + ∑ x, ∑ x_1, M x x_1 ≤ ↑11 * (↑11 * (53.052 / 55)) + (2 * ∑ x, ee (b x) + ∑ x, M x x - ↑11 * (53.052 / 55))
  --> ⊢ 10 * ∑ i, ee (b i) - 1 / 2 * ∑ i, M i i - 2 * ∑ i, ∑ j, K i j ≤ 53.052
  have : ∑ i,∑ j,K j i=∑ i,∑ j,K i j := Finset.sum_comm
  push_cast at P;/-> P : 11 * ∑ x, ee (b x) + 11 * ∑ x, ee (b x) - 2 * ∑ i, ∑ i_1, K i i_1 - 2 * ∑ i, ∑ i_1, K i_1 i + ∑ x, ∑ x_1, M x x_1 ≤ 11 * (11 * (53.052 / 55)) + (2 * ∑ x, ee (b x) + ∑ x, M x x - 11 * (53.052 / 55)) -/ linarith
lemma upper (H:Facts) (s:Mo.IsState f) (E:Mo.energy f≤ Mo.groundEnergy+1e-12) : mean (fun x=>∑ i,1/‖x i-O‖^2) f≤ 53.0521 := by
  have h:Te f := ⟨s.1,s.2.1⟩
  have p:Pauli 6 f := s.2.2.1
  have n:J _ 1 := ⟨h.sq.i,s.2.2.2⟩
  --> n : J (fun x => f x ^ 2) 1
  have fs (i) : Sm (Fi i) := (ffs H).comp (ss i O)
  have fb (i x) : Fi i x^2≤ 100 := (one H _ _ rfl).1
  have sb (x) : 1000000≤ 2000000-∑ i,Fi i x^2 := by
    have := Finset.sum_le_sum (s:=.univ) fun i _=>fb i x
    --> this : ∑ i, Fi i x ^ 2 ≤ ∑ i, 100
    simp at this;/-> this : ∑ i, Fi i x ^ 2 ≤ 11 * 100 -/ linarith
  let u (x) := √(2000000-∑ i,Fi i x^2)
  have us : Sm u := (contDiff_const.sub (ContDiff.sum fun i _=>(fs i).pow 2)).sqrt fun x=>by linarith [sb x]
  have u2 (x) : u x^2=2000000-∑ i,Fi i x^2 := Real.sq_sqrt (by linarith [sb x])
  have tu := h.mul us
  --> tu : Te fun x => u x * f x
  have t (i) := h.mul (fs i)
  --> t : ∀ (i : I), Te fun x => Fi i x * f x
  have P := Bpos tu (fun i j a b x=>by
    --> i j : Fin 11;  a : i ≠ j;  b : ↑i < 6 ↔ ↑j < 6;  x : Fin 11 → Space
    --> ⊢ u (x ∘ ⇑(Equiv.swap i j)) * f (x ∘ ⇑(Equiv.swap i j)) = -(u x * f x)
    have : u (x∘Equiv.swap i j)=u x := congrArg (fun z=>√(2000000-z)) (Equiv.sum_comp (Equiv.swap i j) fun i=>Fi i x^2)
    simp only [this,p i j a b x,mul_neg])
  --> P : 0 ≤ B (fun x => u x * f x) fun x => u x * f x
  clear_value u
  have R (i) := remov (i:=i) (t i) (fun a b c d e g x=>by simp [p a b e g x,Fi,Equiv.swap_apply_of_ne_of_ne c.symm d.symm])
  --> R : ∀ (i : I), (∫ (x : X), T i (fun x => Fi i x * f x) x) + 2 * ∫ (x : X), Vi i x * (Fi i x * f x) ^ 2 ≤ B (fun x => Fi i x * f x) fun x => Fi i x * f x
  choose a al aj using fun i=>hardy (t i) i O pp dp (by unfold pp;fun_prop) (by unfold dp;fun_prop) (pd _ _)
  --> a : I → ℝ;  al : ∀ (i : I), a i ≤ ∫ (x : X), T i (fun x => Fi i x * f x) x
  --> aj : ∀ (i : I), J (fun x => (pp ‖x i - O‖ + ‖x i - O‖ * dp ‖x i - O‖ - pp ‖x i - O‖ ^ 2) / ‖x i - O‖ ^ 2 * (Fi i x * f x) ^ 2) (a i)
  have ims (j k x) : D (ev j k) (fun x=>u x*f x) x^2+∑ i,D (ev j k) (fun x=>Fi i x*f x) x^2≤ 2000000*D (ev j k) f x^2+4.0004*deriv ff (‖x j-O‖^2)^2*f x^2*(x j-O) k^2 := by
    let d := 2*deriv ff (‖x j-O‖^2)*(x j-O) k
    have e (i) : D (ev j k) (Fi i) x=if i=j then d else 0 := by
      refine (Drad i j k O x (fs i) ((ffs H).differentiable (by simp) _).hasDerivAt).trans ?_
      --> ⊢ (if i = j then 2 * deriv ff (‖x i - O‖ ^ 2) * (x i - O).ofLp k else 0) = if i = j then d else 0
      split_ifs with z;rw [z];/-> z : ¬i = j  ⊢ 0 = 0 -/ rfl
    have a := (hD us (ev j k) x).fun_pow 2
    --> al : ∀ (i : I), a✝ i ≤ ∫ (x : X), T i (fun x => Fi i x * f x) x;  aj : ∀ (i : I), J … (a✝ i)
    --> a : HasDerivAt (fun i => u (x + i • ev j k) ^ 2) (↑2 * u (x + 0 • ev j k) ^ (2 - 1) * D (ev j k) u x) 0
    simp only [u2] at a
    --> a : HasDerivAt (fun i => 2000000 - ∑ i_1, Fi i_1 (x + i • ev j k) ^ 2) … 0
    have b := a.unique ((HasDerivAt.fun_sum fun i _=>(hD (fs i) (ev j k) x).fun_pow 2).const_sub _)
    --> b : ↑2 * u (x + 0 • ev j k) ^ (2 - 1) * D (ev j k) u x = -∑ i, ↑2 * Fi i (x + 0 • ev j k) ^ (2 - 1) * D (ev j k) (Fi i) x
    simp [e] at b
    --> b : 2 * u x * D (ev j k) u x = -(2 * Fi j x * d)
    have c : u x*D (ev j k) u x= -(Fi j x*d) := by linarith
    have l : D (ev j k) u x^2≤ d^2/10000 := by
      have := sb x;rw [←u2] at this
      --> this : 1000000 ≤ u x ^ 2
      have c2 := congrArg (·^2) c
      --> c2 : (u x * D (ev j k) u x) ^ 2 = (-(Fi j x * d)) ^ 2
      linarith only [c2,mul_le_mul_of_nonneg_right this (sq_nonneg (D (ev j k) u x)),mul_le_mul_of_nonneg_right (fb j x) (sq_nonneg d)]
    have q (i) : D (ev j k) (fun x=>Fi i x*f x) x^2=Fi i x^2*D (ev j k) f x^2+if i=j then d^2*f x^2+2*d*f x*Fi i x*D (ev j k) f x else 0 := by
      rw [Dmul (fs i) h.s,e];/-> ⊢ ((if i = j then d else 0) * f x + Fi i x * D (ev j k) f x) ^ 2 = … -/ split_ifs <;> ring
    simp only [q,Dmul us h.s,Finset.sum_add_distrib,←Finset.sum_mul,Finset.sum_ite_eq',Finset.mem_univ,if_true]
    --> ⊢ (D (ev j k) u x * f x + u x * D (ev j k) f x) ^ 2 + ((∑ i, Fi i x ^ 2) * D (ev j k) f x ^ 2 + (d ^ 2 * f x ^ 2 + 2 * d * f x * Fi j x * D (ev j k) f x)) ≤ …
    dsimp only [d] at l c ⊢
    --> c : u x * D (ev j k) u x = -(Fi j x * (2 * deriv ff (‖x j - O‖ ^ 2) * (x j - O).ofLp k))
    --> l : D (ev j k) u x ^ 2 ≤ (2 * deriv ff (‖x j - O‖ ^ 2) * (x j - O).ofLp k) ^ 2 / 10000
    --> ⊢ … + (… + ((2 * deriv ff (‖x j - O‖ ^ 2) * (x j - O).ofLp k) ^ 2 * f x ^ 2 + 2 * (2 * deriv ff (‖x j - O‖ ^ 2) * (x j - O).ofLp k) * f x * Fi j x * D (ev j k) f x)) ≤ …
    linear_combination f x^2*l+2*f x*D (ev j k) f x*c+D (ev j k) f x^2*u2 x
  have IMS (x) : bb (fun x=>u x*f x) (fun x=>u x*f x) x+∑ i,bb (fun x=>Fi i x*f x) (fun x=>Fi i x*f x) x≤ 2000000*bb f f x+∑ i,er ‖x i-O‖*f x^2 := by
    have q (j) : T j (fun x=>u x*f x) x+∑ i,T j (fun x=>Fi i x*f x) x≤ 2000000*T j f x+er ‖x j-O‖*f x^2 := by
      have := Finset.sum_le_sum (s:=.univ) fun k _=>ims j k x
      --> this : ∑ i, (D (ev j i) (fun x => u x * f x) x ^ 2 + ∑ i_1, D (ev j i) (fun x => Fi i_1 x * f x) x ^ 2) ≤ ∑ i, (2000000 * D (ev j i) f x ^ 2 + 4.0004 * deriv ff (‖x j - O‖ ^ 2) ^ 2 * f x ^ 2 * (x j - O).ofLp i ^ 2)
      simp only [Finset.sum_add_distrib,←Finset.mul_sum,ns] at this
      --> this : ∑ x_1, D (ev j x_1) (fun x => u x * f x) x ^ 2 + ∑ x_1, ∑ i, D (ev j x_1) (fun x => Fi i x * f x) x ^ 2 ≤ 2000000 * ∑ i, D (ev j i) f x ^ 2 + … * ‖x j - O‖ ^ 2
      rw [Finset.sum_comm] at this
      --> this : … + ∑ y, ∑ x_1, D (ev j x_1) (fun x => Fi y x * f x) x ^ 2 ≤ …
      unfold T er;/-> ⊢ ∑ k, D (ev j k) (fun x => u x * f x) x ^ 2 + ∑ i, ∑ k, D (ev j k) (fun x => Fi i x * f x) x ^ 2 ≤ 2000000 * ∑ k, D (ev j k) f x ^ 2 + 4.0004 * (‖x j - O‖ ^ 2 * deriv ff (‖x j - O‖ ^ 2) ^ 2) * f x ^ 2 -/ linarith only [this]
    have := Finset.sum_le_sum (s:=.univ) fun j _=>q j
    --> this : ∑ i, (T i (fun x => u x * f x) x + ∑ i_1, T i (fun x => Fi i_1 x * f x) x) ≤ ∑ i, (2000000 * T i f x + er ‖x i - O‖ * f x ^ 2)
    simp only [bs,mul_pow,u2,Finset.sum_add_distrib,←Finset.mul_sum,←Finset.sum_mul] at this ⊢
    --> this : ∑ x_1, T x_1 (fun x => u x * f x) x + ∑ x_1, ∑ i, T x_1 (fun x => Fi i x * f x) x ≤ 2000000 * ∑ i, T i f x + (∑ i, er ‖x i - O‖) * f x ^ 2
    --> ⊢ ∑ i, T i (fun x => u x * f x) x + 2 * (Mo.potential x - Mo.groundEnergy) * ((2000000 - ∑ i, Fi i x ^ 2) * f x ^ 2) + (∑ x_1, ∑ i, T i (fun x => Fi x_1 x * f x) x + 2 * (Mo.potential x - Mo.groundEnergy) * ((∑ i, Fi i x ^ 2) * f x ^ 2)) ≤ 2000000 * (∑ i, T i f x + 2 * (Mo.potential x - Mo.groundEnergy) * f x ^ 2) + (∑ i, er ‖x i - O‖) * f x ^ 2
    rw [Finset.sum_comm] at this
    --> this : ∑ x_1, T x_1 (fun x => u x * f x) x + ∑ y, ∑ x_1, T x_1 (fun x => Fi y x * f x) x ≤ …
    linarith only [this]
  have jm := jj (h.sq.w (locallyIntegrable_finset_sum Finset.univ fun i _=>l2 i O))
  --> jm : J (fun x => (∑ i, 1 / ‖x i - O‖ ^ 2) * f x ^ 2) (∫ (x : X), (∑ i, 1 / ‖x i - O‖ ^ 2) * f x ^ 2)
  have Z := ((jm.add (jb tu tu)).add (J.sum fun i=>jb (t i) (t i))).ae ((((jb h h).mul 2000000).add (n.mul 53.052)).add (J.sum fun i=>(aj i).add ((jj ((t i).sq.w (li i))).mul 2))) (by
    --> ⊢ ∀ᵐ (x : X), (∑ i, 1 / ‖x i - O‖ ^ 2) * f x ^ 2 + bb (fun x => u x * f x) (fun x => u x * f x) x + ∑ i, bb (fun x => Fi i x * f x) (fun x => Fi i x * f x) x ≤ 2000000 * bb f f x + 53.052 * f x ^ 2 + ∑ i, ((pp ‖x i - O‖ + ‖x i - O‖ * dp ‖x i - O‖ - pp ‖x i - O‖ ^ 2) / ‖x i - O‖ ^ 2 * (Fi i x * f x) ^ 2 + 2 * (Vi i x * (Fi i x * f x) ^ 2))
    filter_upwards [ae_all_iff.2 fun i=>ane i O,ae_all_iff.2 fun i=>ae_all_iff.2 (aee i)] with x a b
    --> al : ∀ (i : I), a✝ i ≤ ∫ (x : X), T i (fun x => Fi i x * f x) x;  aj : ∀ (i : I), J … (a✝ i);  x : X
    --> a : ∀ (i : I), x i ≠ O;  b : ∀ (i i_1 : I), i ≠ i_1 → x i ≠ x i_1
    have m := mul_le_mul_of_nonneg_right (many H x a b) (sq_nonneg (f x))
    --> m : (∑ i, (1 / ‖x i - O‖ ^ 2 + er ‖x i - O‖ - (hh ‖x i - O‖ + 2 * Vi i x) * Fi i x ^ 2)) * f x ^ 2 ≤ 53.052 * f x ^ 2
    have e (a b c:ℝ) : a*(c*f x)^2+2*(b*(c*f x)^2)=(a+2*b)*c^2*f x^2 := by ring
    have i := IMS x
    --> i : bb (fun x => u x * f x) (fun x => u x * f x) x + ∑ i, bb (fun x => Fi i x * f x) (fun x => Fi i x * f x) x ≤ 2000000 * bb f f x + ∑ i, er ‖x i - O‖ * f x ^ 2
    simp only [e,←Finset.sum_mul] at i ⊢
    --> i : … ≤ 2000000 * bb f f x + (∑ i, er ‖x i - O‖) * f x ^ 2
    --> ⊢ … ≤ … + (∑ i, (… + 2 * Vi i x) * Fi i x ^ 2) * f x ^ 2
    simp only [Finset.sum_sub_distrib,Finset.sum_add_distrib,hh] at m
    --> m : (∑ x_1, 1 / ‖x x_1 - O‖ ^ 2 + ∑ x_1, er ‖x x_1 - O‖ - ∑ x_1, ((pp ‖x x_1 - O‖ + ‖x x_1 - O‖ * dp ‖x x_1 - O‖ - pp ‖x x_1 - O‖ ^ 2) / ‖x x_1 - O‖ ^ 2 + 2 * Vi x_1 x) * Fi x_1 x ^ 2) * f x ^ 2 ≤ 53.052 * f x ^ 2
    linarith only [m,i])
  --> Z : (((∫ (x : X), (∑ i, 1 / ‖x i - O‖ ^ 2) * f x ^ 2) + B (fun x => u x * f x) fun x => u x * f x) + ∑ i, B (fun x => Fi i x * f x) fun x => Fi i x * f x) ≤ 2000000 * B f f + 53.052 * 1 + ∑ i, (a i + 2 * ∫ (x : X), Vi i x * (Fi i x * f x) ^ 2)
  have Q : ∑ i,(a i+2*∫ x,Vi i x*(Fi i x*f x)^2)≤∑ i,B (fun x=>Fi i x*f x) (fun x=>Fi i x*f x) := Finset.sum_le_sum fun i _=>by linarith only [R i,al i]
  rw [be h,n.2] at Z
  --> Z : … ≤ 2000000 * (2 * Mo.energy f + -2 * Mo.groundEnergy * 1) + 53.052 * 1 + …
  unfold mean;/-> ⊢ ∫ (x : Fin 11 → Space), (fun x => ∑ i, 1 / ‖x i - O‖ ^ 2) x * f x ^ 2 ≤ 53.0521 -/ linarith only [Z,Q,P,E]
theorem main : Facts → Claim (0) ∧ ¬Claim (53.0522) := by
  intro H
  --> H : Facts
  refine ⟨Real.sSup_nonneg' ⟨0,⟨1,one_pos,fun f _ _=>by unfold mean;positivity⟩,le_rfl⟩,?_⟩
  --> ⊢ ¬Claim 53.0522
  suffices quantity≤ 53.0521 by unfold Claim;/-> this : quantity ≤ 53.0521  ⊢ ¬53.0522 ≤ quantity -/ linarith
  by_cases e:∃ f,Mo.IsState f
  --> e : ∃ f, Mo.IsState f
  · refine Real.sSup_le ?_ (by norm_num)
    --> ⊢ ∀ x ∈ {a | ∃ ε > 0, ∀ (ψ : (Fin 11 → Space) → ℝ), (molecule 11 6 nuclei).IsState ψ → (molecule 11 6 nuclei).energy ψ ≤ (molecule 11 6 nuclei).groundEnergy + ε → a ≤ mean (fun x => ∑ i, 1 / ‖x i - !₂[-0.541, 87e-3, 1.955]‖ ^ 2) ψ}, x ≤ 53.0521
    rintro a ⟨ε,p,h⟩
    --> a ε : ℝ;  p : ε > 0
    --> h : ∀ (ψ : (Fin 11 → Space) → ℝ), (molecule 11 6 nuclei).IsState ψ → (molecule 11 6 nuclei).energy ψ ≤ (molecule 11 6 nuclei).groundEnergy + ε → a ≤ mean (fun x => ∑ i, 1 / ‖x i - !₂[-0.541, 87e-3, 1.955]‖ ^ 2) ψ
    --> ⊢ a ≤ 53.0521
    obtain ⟨_,⟨f,s,rfl⟩,l⟩ := Real.lt_sInf_add_pos (Set.Nonempty.image Mo.energy (s:={f|Mo.IsState f}) e) (show 0< min ε 1e-12 by positivity)
    --> f : (Fin 11 → Space) → ℝ;  s : f ∈ {f | Mo.IsState f}
    --> l : Mo.energy f < sInf (Mo.energy '' {f | Mo.IsState f}) + min ε 1e-12
    change _< Mo.groundEnergy+_ at l
    --> l : Mo.energy f < Mo.groundEnergy + min ε 1e-12
    exact (h f s (by linarith [min_le_left ε 1e-12])).trans (upper H s (by linarith [min_le_right ε 1e-12]))
  --> e : ¬∃ f, Mo.IsState f
  · have z : ∀ f,¬(molecule 11 6 nuclei).IsState f := not_exists.1 e
    have o : ∃ e:ℝ,0< e := ⟨1,one_pos⟩
    simp [quantity,Particles.groundValue,z,o];/-> ⊢ 0 ≤ 53.0521 -/ norm_num
```
